# HeSi¹³⁺: spin contact: bounds proved in Lean

## Problem

I want rigorous lower and upper bounds on the Fermi contact spin density in the lowest state of HeSi¹³⁺ with its nuclei 0.7 bohr apart, among the states with 2 of the 3 spins up. That is the density of spin-up electrons less that of spin-down electrons at the silicon nucleus at (0, 0, -0.087), in bohr⁻³. The Hamiltonian is the nonrelativistic Coulomb one, with fixed point nuclei, whose positions the Lean file below gives in bohr. If the lowest level is degenerate, I want the least value over its real wave functions.

## Result

The exact value is between -1449.3 and 4896.41.

## The claim in Lean 4

```lean
import Mathlib

open MeasureTheory

abbrev Space := EuclideanSpace ℝ (Fin 3)

/-- `N` quantum particles: their masses, their potential energy, and a condition on their wave function. -/
structure Particles (N : ℕ) where
  mass : Fin N → ℝ
  potential : (Fin N → Space) → ℝ
  Allowed : ((Fin N → Space) → ℝ) → Prop

def Particles.IsState {N : ℕ} (S : Particles N) (ψ : (Fin N → Space) → ℝ) : Prop :=
  ContDiff ℝ (⊤ : ℕ∞) ψ ∧ HasCompactSupport ψ ∧ S.Allowed ψ ∧ ∫ x, ψ x ^ 2 = 1

noncomputable def kinetic {N : ℕ} (mass : Fin N → ℝ) (ψ : (Fin N → Space) → ℝ)
    (x : Fin N → Space) : ℝ :=
  ∑ i, ∑ k, fderiv ℝ ψ x (Pi.single i (EuclideanSpace.single k 1)) ^ 2 / (2 * mass i)

noncomputable def Particles.energy {N : ℕ} (S : Particles N) (ψ : (Fin N → Space) → ℝ) : ℝ :=
  ∫ x, (kinetic S.mass ψ x + S.potential x * ψ x ^ 2)

noncomputable def Particles.groundEnergy {N : ℕ} (S : Particles N) : ℝ :=
  sInf (S.energy '' {ψ | S.IsState ψ})

/-- The Pauli principle for electrons, of which the first `up` have spin up and the rest spin down. -/
def Pauli {N : ℕ} (up : ℕ) (ψ : (Fin N → Space) → ℝ) : Prop :=
  ∀ i j : Fin N, i ≠ j → (i.val < up ↔ j.val < up) → ∀ x, ψ (x ∘ Equiv.swap i j) = -ψ x

/-- The Coulomb energy of electrons at `x`, among nuclei given as (charge, position). -/
noncomputable def coulomb {N : ℕ} (nuclei : List (ℝ × Space)) (x : Fin N → Space) : ℝ :=
  ∑ i, ((∑ j ∈ Finset.Iio i, 1 / ‖x i - x j‖) - (nuclei.map fun n => n.1 / ‖x i - n.2‖).sum)

/-- The Coulomb repulsion of the nuclei, with each pair counted once. -/
noncomputable def nuclearRepulsion : List (ℝ × Space) → ℝ
  | [] => 0
  | n :: rest => (rest.map fun m => n.1 * m.1 / ‖n.2 - m.2‖).sum + nuclearRepulsion rest

/-- `N` electrons, `up` of them with spin up, among fixed nuclei. -/
noncomputable def molecule (N up : ℕ) (nuclei : List (ℝ × Space)) : Particles N where
  mass _ := 1
  potential x := coulomb nuclei x + nuclearRepulsion nuclei
  Allowed := Pauli up

/-- The same particles, with a further condition on their wave function. -/
def Particles.restrict {N : ℕ} (S : Particles N) (P : ((Fin N → Space) → ℝ) → Prop) : Particles N :=
  { S with Allowed := fun ψ => S.Allowed ψ ∧ P ψ }

/-- The same particles, with `V` added to their potential energy. -/
def Particles.perturb {N : ℕ} (S : Particles N) (V : (Fin N → Space) → ℝ) : Particles N :=
  { S with potential := fun x => S.potential x + V x }

/-- The energy levels, by the min-max principle. They are counted from 0, with multiplicity. -/
noncomputable def Particles.level {N : ℕ} (S : Particles N) (k : ℕ) : ℝ :=
  sInf {E | ∃ ψ : Fin (k + 1) → (Fin N → Space) → ℝ, ∀ c : Fin (k + 1) → ℝ, ∑ a, c a ^ 2 = 1 →
    S.IsState (∑ a, c a • ψ a) ∧ S.energy (∑ a, c a • ψ a) ≤ E}

noncomputable def mean {N : ℕ} (f ψ : (Fin N → Space) → ℝ) : ℝ :=
  ∫ x, f x * ψ x ^ 2

/-- The value of `A` in the ground state, or its least value if there are several: the lower limit of
`A ψ` as the energy of `ψ` tends to the lowest. -/
noncomputable def Particles.groundValue {N : ℕ} (S : Particles N) (A : ((Fin N → Space) → ℝ) → ℝ) : ℝ :=
  sSup {a | ∃ ε > 0, ∀ ψ, S.IsState ψ → S.energy ψ ≤ S.groundEnergy + ε → a ≤ A ψ}

/-- The ground state's mean of a singular function, given as the limit of `f a` as `a` falls to 0. -/
noncomputable def Particles.singularMean {N : ℕ} (S : Particles N)
    (f : ℝ → (Fin N → Space) → ℝ) : ℝ :=
  Filter.liminf (fun a => S.groundValue (mean (f a))) (nhdsWithin 0 (Set.Ioi 0))

/-- As `a` falls to 0, `spike a ‖y‖` tends to Dirac's delta function in three dimensions. -/
noncomputable def spike (a r : ℝ) : ℝ :=
  3 * a ^ 2 / (4 * Real.pi * Real.sqrt (r ^ 2 + a ^ 2) ^ 5)

/-- The sum of `g` over the electrons with spin up, less its sum over those with spin down. -/
noncomputable def spinSum {N : ℕ} (up : ℕ) (g : Space → ℝ) (x : Fin N → Space) : ℝ :=
  ∑ i : Fin N, if i.val < up then g (x i) else -g (x i)

noncomputable def nuclei : List (ℝ × Space) :=
  [(14, !₂[0, 0, -0.087]), (2, !₂[0, 0, 0.613])]

noncomputable def quantity : ℝ :=
  (molecule 3 2 nuclei).singularMean fun a => spinSum 2 fun y => spike a ‖y - !₂[0, 0, -0.087]‖

def Claim (bound : ℝ) : Prop :=
  bound ≤ quantity
```

No numerical facts are assumed, so `Facts` below is just `True`.

## Proof

Comments that start with `-->` or `/->` are Lean's own output: what is new in the first goal and its hypotheses before the next tactic, apart from very long entries. In them, … is a subterm that hasn't changed since that goal or hypothesis was last shown.

```lean
noncomputable section
set_option maxHeartbeats 1000000
open Filter Topology Set
abbrev S := Space
section
variable {E : Type} [NormedAddCommGroup E] [NormedSpace ℝ E] {f h : E → ℝ}
def d (v : E) (f : E → ℝ) (x : E) : ℝ := deriv (fun t : ℝ => f (x+t•v)) 0
notation "Sm" => ContDiff ℝ ((⊤ : ℕ∞) : WithTop ℕ∞)
structure Te (f : E → ℝ) : Prop where
  s : Sm f
  c : HasCompactSupport f
lemma d_eq (hf : Sm f) (v x) : d v f x = fderiv ℝ f x v :=
  (hf.differentiable (by simp) x).lineDeriv_eq_fderiv
lemma d_has (hf : Sm f) (v x) : HasDerivAt (fun t : ℝ => f (x+t•v)) (d v f x) 0 := by
  rw [d_eq hf]; /-> ⊢ HasDerivAt (fun t => f (x + t • v)) ((fderiv ℝ f x) v) 0 -/ exact (hf.differentiable (by simp) x).hasFDerivAt.hasLineDerivAt v
lemma d_cont (hf : Sm f) (v) : Continuous (d v f) := by
  rw [funext (d_eq hf v)]; /-> ⊢ Continuous[PseudoMetricSpace.toUniformSpace.toTopologicalSpace, _] fun x => (fderiv ℝ f x) v -/ exact (hf.continuous_fderiv (by simp)).clm_apply continuous_const
lemma d_cs (hf : Te f) (v) : HasCompactSupport (d v f) := by
  rw [funext (d_eq hf.s v)]; /-> ⊢ HasCompactSupport fun x => (fderiv ℝ f x) v -/ exact hf.c.fderiv_apply ℝ v
lemma d_zero (hf : Sm f) {x} (hx : x ∉ tsupport f) (v) : d v f x = 0 := by
  simp [d_eq hf, fderiv_of_notMem_tsupport ℝ hx]
lemma d_mul (hf : Sm f) (hh : Sm h) (v x) : d v (fun x => f x*h x) x = d v f x*h x+f x*d v h x :=
  ((d_has hf v x).mul (d_has hh v x)).deriv.trans (by simp)
lemma d_sub (hf : Sm f) (hh : Sm h) (v x) : d v (fun x => f x-h x) x = d v f x-d v h x :=
  ((d_has hf v x).sub (d_has hh v x)).deriv
lemma d_cm (c : ℝ) (v x) : d v (fun x => c*f x) x = c*d v f x := by simp [d]
lemma Te.mul (hf : Te f) (hh : Sm h) : Te (fun x => h x*f x) := ⟨hh.mul hf.s,hf.c.mul_left⟩
lemma Te.sub (hf : Te f) (hh : Te h) : Te (fun x => f x-h x) := ⟨hf.s.sub hh.s,hf.c.sub hh.c⟩
lemma Te.tr (hf : Te f) (c : E) : Te (fun x => f (x+c)) :=
  ⟨hf.s.comp (by fun_prop),hf.c.comp_homeomorph (Homeomorph.addRight c)⟩
variable {ι : Type} [Fintype ι]
def bf (L : ι → E) (V f h : E → ℝ) (x : E) : ℝ := (∑ i, d (L i) f x*d (L i) h x)/2+V x*(f x*h x)
lemma bf_cm (L : ι → E) (V) (c : ℝ) (x) : bf L V (fun x => c*f x) h x = c*bf L V f h x := by
  simp only [bf,d_cm,mul_assoc,← Finset.mul_sum]; /-> ⊢ (c * ∑ i, d (L i) f x * d (L i) h x) / 2 + V x * (c * (f x * h x)) = c * ((∑ i, d (L i) f x * d (L i) h x) / 2 + V x * (f x * h x)) -/ ring
lemma bf_comm (L : ι → E) (V f h x) : bf L V f h x = bf L V h f x := by simp [bf,mul_comm]
lemma bf_cm' (L : ι → E) (V) (c : ℝ) (x) : bf L V h (fun x => c*f x) x = c*bf L V h f x := by
  rw [bf_comm,bf_cm,bf_comm]
variable [MeasureSpace E] [BorelSpace E] [FiniteDimensional ℝ E] [IsLocallyFiniteMeasure (volume : Measure E)] {V : E → ℝ}
abbrev LI (V : E → ℝ) := LocallyIntegrable V volume
lemma li_c (c : ℝ) : LI (fun _ : E => c) := locallyIntegrable_const c
lemma li_add (a : LI f) (b : LI h) : LI (fun x => f x+h x) := a.add b
lemma li_sub (a : LI f) (b : LI h) : LI (fun x => f x-h x) := a.sub b
lemma li_mul (c : ℝ) (a : LI f) : LI (fun x => c*f x) := a.smul c
lemma li_int (a : LI V) (b : Continuous f) (c : HasCompactSupport f) : Integrable (fun x => V x*f x) :=
  a.integrable_smul_right_of_hasCompactSupport b c
lemma Te.sq (hf : Te f) : Te (fun x => f x^2) := by simpa only [pow_two] using hf.mul hf.s
lemma Te.iv (hf : Te f) (a : LI V) : Integrable (fun x => V x*f x) := li_int a hf.s.continuous hf.c
lemma Te.i (hf : Te f) : Integrable f := hf.s.continuous.integrable_of_hasCompactSupport hf.c
lemma bi (L : ι → E) (a : LI V) (hf : Te f) (hh : Te h) : Integrable (bf L V f h) :=
  ((integrable_finset_sum _ fun i _ => li_int (d_cont hf.s _).locallyIntegrable (d_cont hh.s _) (d_cs hh _)).div_const 2).add ((hh.mul hf.s).iv a)
def B (L : ι → E) (V f h : E → ℝ) : ℝ := ∫ x, bf L V f h x
structure HI (f : E → ℝ) (a : ℝ) : Prop where
  i : Integrable f
  e : ∫ x, f x = a
lemma hi (a : Integrable f) : HI f (∫ x, f x) := ⟨a,rfl⟩
lemma HI.add {a b} (p : HI f a) (q : HI h b) : HI (fun x => f x+h x) (a+b) := ⟨p.i.add q.i,by rw [integral_add p.i q.i,p.e,q.e]⟩
lemma HI.mul {a} (p : HI f a) (c : ℝ) : HI (fun x => c*f x) (c*a) := ⟨p.i.const_mul c,by rw [integral_const_mul,p.e]⟩
lemma HI.le {a b} (p : HI f a) (q : HI h b) (H : ∀ x, f x ≤ h x) : a ≤ b := by
  rw [← p.e,← q.e]; /-> ⊢ ∫ (x : E), f x ≤ ∫ (x : E), h x -/ exact integral_mono p.i q.i H
lemma HI.eq {a b} (p : HI f a) (q : HI h b) (H : ∀ x, f x = h x) : a = b := by
  rw [← p.e,← q.e]; /-> ⊢ ∫ (x : E), f x = ∫ (x : E), h x -/ simp only [H]
lemma hB (L : ι → E) (a : LI V) (hf : Te f) (hh : Te h) : HI (bf L V f h) (B L V f h) := hi (bi L a hf hh)
lemma B_sub (L : ι → E) (a : LI V) (hf : Te f) (hh : Te h) :
    B L V (fun x => f x-h x) (fun x => f x-h x) = B L V f f+B L V h h+(-2)*B L V h f := by
  refine (hB L a (hf.sub hh) (hf.sub hh)).eq (((hB L a hf hf).add (hB L a hh hh)).add ((hB L a hh hf).mul _)) fun x => ?_
  --> x : E
  --> ⊢ bf L V (fun x => f x - h x) (fun x => f x - h x) x = bf L V f f x + bf L V h h x + -2 * bf L V h f x
  have (a b : ℝ) : (a-b)*(a-b)=a*a+b*b+(-2)*(b*a) := by ring
  simp only [bf,d_sub hf.s hh.s,this,Finset.sum_add_distrib,← Finset.mul_sum]; /-> ⊢ (∑ x_1, d (L x_1) f x * d (L x_1) f x + ∑ x_1, d (L x_1) h x * d (L x_1) h x + -2 * ∑ i, d (L i) h x * d (L i) f x) / 2 + V x * (f x * f x + h x * h x + -2 * (h x * f x)) = (∑ x_1, d (L x_1) f x * d (L x_1) f x) / 2 + V x * (f x * f x) + ((∑ x_1, d (L x_1) h x * d (L x_1) h x) / 2 + V x * (h x * h x)) + -2 * ((∑ i, d (L i) h x * d (L i) f x) / 2 + V x * (h x * f x)) -/ ring
end
def ee (k : Fin 3) : S := EuclideanSpace.single k 1
def sr (a r : ℝ) := √(r^2+a^2)
lemma sr_pos {a} (h : 0< a) (r) : 0< sr a r := by unfold sr; positivity
lemma sr_sq (a r) : sr a r^2=r^2+a^2 := Real.sq_sqrt (by positivity)
lemma sr_ge (a r) : r ≤ sr a r := Real.le_sqrt_of_sq_le (by nlinarith)
lemma sr_sm {a} (h : 0< a) : Sm (fun x : S => sr a ‖x‖) :=
  ((contDiff_norm_sq ℝ).add contDiff_const).sqrt fun x => by positivity
lemma sr_lim (x : S) : Tendsto (fun a => sr a ‖x‖) (𝓝[>] 0) (𝓝 ‖x‖) :=
  (Continuous.tendsto' (by unfold sr; fun_prop) _ _ (by simp [sr])).mono_left nhdsWithin_le_nhds
lemma nsq (x : S) : ‖x‖^2=x 0^2+x 1^2+x 2^2 := by simp [EuclideanSpace.norm_sq_eq,Fin.sum_univ_three]
lemma d_rad {a} (h : 0< a) {k : ℝ → ℝ} {k'} (x : S) (H : HasDerivAt k k' (sr a ‖x‖)) (i) :
    d (ee i) (fun x => k (sr a ‖x‖)) x = k'/sr a ‖x‖*x i := by
  have h1 := ((hasStrictFDerivAt_norm_sq x).hasFDerivAt.add_const (a^2)).sqrt (by positivity)
  --> h1 : HasFDerivAt (fun y => √(‖y‖ ^ 2 + a ^ 2)) ((1 / (2 * √(‖x‖ ^ 2 + a ^ 2))) • 2 • (innerSL ℝ) x) x
  refine ((H.comp_hasFDerivAt x h1).hasLineDerivAt (ee i)).lineDeriv.trans ?_
  --> ⊢ (k' • (1 / (2 * √(‖x‖ ^ 2 + a ^ 2))) • 2 • (innerSL ℝ) x) (ee i) = k' / sr a ‖x‖ * x.ofLp i
  simp [ee,sr,EuclideanSpace.inner_single_right]; /-> ⊢ k' * ((√(‖x‖ ^ 2 + a ^ 2))⁻¹ * 2⁻¹ * (2 * x.ofLp i)) = k' / √(‖x‖ ^ 2 + a ^ 2) * x.ofLp i -/ ring
lemma li0 : LI (fun x : S => ‖x‖⁻¹) := …  -- left out, as it's much like another proof
lemma ne0 : ∀ᵐ x : S, 0<‖x‖ := by simp [ae_iff]
lemma int_d {f : S → ℝ} (hf : Te f) (v) : HI (d v f) 0 := by
  have i : Integrable (d v f) := (d_cont hf.s v).integrable_of_hasCompactSupport (d_cs hf v)
  refine ⟨i,?_⟩
  --> ⊢ ∫ (x : S), d v f x = 0
  have := integral_mul_fderiv_eq_neg_fderiv_mul_of_integrable (μ:=volume) (f:=fun _ : S => (1:ℝ)) (g:=f) (v:=v) (by simp) (by simpa [← d_eq hf.s] using i) (by simpa using hf.i) (by simp) (fun x _ => hf.s.differentiable (by simp) x)
  --> this : ∫ (x : S), 1 * (fderiv ℝ f x) v = -∫ (x : S), (fderiv ℝ (fun x => 1) x) v * f x
  simpa [d_eq hf.s] using this
lemma ibp {f : S → ℝ} (hf : Te f) {k : ℝ → ℝ} (hk : Sm k) :
    HI (fun x : S => k ‖x‖/‖x‖*(∑ i, x i*d (ee i) f x)+(deriv k ‖x‖+2*k ‖x‖/‖x‖)*f x) 0 := by
  let D (x : S) := ∑ i, x i*d (ee i) f x
  let F (s : ℝ) (x : S) := k s*(s⁻¹*D x)+deriv k s*(‖x‖/s)^2*f x+k s*(3-(‖x‖/s)^2)*(s⁻¹*f x)
  have kc := hk.continuous
  --> kc : Continuous k
  have kc' := hk.continuous_deriv (by simp)
  --> kc' : Continuous (deriv k)
  have h1 (a) (ha : 0< a) : HI (fun x => F (sr a ‖x‖) x) 0 := by
    have s1 : Sm (fun x : S => k (sr a ‖x‖)/sr a ‖x‖) := (hk.comp (sr_sm ha)).div (sr_sm ha) fun x => (sr_pos ha _).ne'
    have s2 (i) : Sm (fun x : S => x i) := by fun_prop
    have t (i) := int_d ((hf.mul (s2 i)).mul s1) (ee i)
    --> t : ∀ (i : Fin 3), HI (d (ee i) fun x => k (sr a ‖x‖) / sr a ‖x‖ * (x.ofLp i * f x)) 0
    convert ((t 0).add (t 1)).add (t 2) using 1
    swap; /-> ⊢ 0 = 0 + 0 + 0 -/ simp
    --> ⊢ (fun x => F (sr a ‖x‖) x) = fun x => d (ee 0) (fun x => k (sr a ‖x‖) / sr a ‖x‖ * (x.ofLp 0 * f x)) x + d (ee 1) (fun x => k (sr a ‖x‖) / sr a ‖x‖ * (x.ofLp 1 * f x)) x + d (ee 2) (fun x => k (sr a ‖x‖) / sr a ‖x‖ * (x.ofLp 2 * f x)) x
    ext x
    --> x : S  ⊢ F (sr a ‖x‖) x = …
    have p := sr_pos ha ‖x‖
    --> p : 0 < sr a ‖x‖
    have e (i) : d (ee i) (fun x : S => x i) x=1 := by simp [d,ee]
    have r := d_rad ha (k:=fun s => k s/s) x ((hk.differentiable (by simp) _).hasDerivAt.div (hasDerivAt_id' _) p.ne')
    --> r : ∀ (i : Fin 3), d (ee i) (fun x => k (sr a ‖x‖) / sr a ‖x‖) x = (deriv k (sr a ‖x‖) * sr a ‖x‖ - k (sr a ‖x‖) * 1) / sr a ‖x‖ ^ 2 / sr a ‖x‖ * x.ofLp i
    simp only [d_mul s1 ((s2 _).mul hf.s),d_mul (s2 _) hf.s,e,r,F,D,Fin.sum_univ_three,div_pow,nsq]
    field_simp; ring
  obtain ⟨R,hR⟩ := hf.c.isBounded.exists_norm_le
  --> R : ℝ;  hR : ∀ x ∈ tsupport f, ‖x‖ ≤ R
  obtain ⟨M,hM⟩ := (isCompact_Icc (a:=0) (b:=R+1)).exists_bound_of_continuousOn (kc.prodMk kc').continuousOn
  --> M : ℝ;  hM : ∀ x ∈ Icc 0 (R + 1), ‖(k x, deriv k x)‖ ≤ M
  let b (x : S) := M*‖‖x‖⁻¹*D x‖+M*1*‖f x‖+M*3*‖‖x‖⁻¹*f x‖
  have iD : Integrable (fun x : S => ‖x‖⁻¹*D x) := by
    simp only [D,Finset.mul_sum]
    --> ⊢ Integrable (fun x => ∑ i, ‖x‖⁻¹ * (x.ofLp i * d (ee i) f x)) volume
    exact integrable_finset_sum _ fun i _ => li_int li0 (Continuous.mul (by fun_prop) (d_cont hf.s _)) (d_cs hf _).mul_left
  have ib : Integrable b := ((iD.norm.const_mul _).add (hf.i.norm.const_mul _)).add ((hf.iv li0).norm.const_mul _)
  have bd (x : S) (hx : 0<‖x‖) (s) (l : ‖x‖≤ s) (u : s≤‖x‖+1) : ‖F s x‖≤ b x := by
    by_cases m : x ∈ tsupport f
    swap; /-> m : x ∉ tsupport f -/ simp [F,b,D,d_zero hf.s m,image_eq_zero_of_notMem_tsupport m]
    --> m : x ∈ tsupport f
    have sp := hx.trans_le l
    --> sp : 0 < s
    obtain ⟨m1,m2⟩ := norm_prod_le_iff.1 (hM s ⟨sp.le,by linarith [hR x m]⟩)
    --> m1 : ‖(k s, deriv k s).1‖ ≤ M;  m2 : ‖(k s, deriv k s).2‖ ≤ M
    have m0 := (norm_nonneg _).trans m1
    --> m0 : 0 ≤ M
    have t : (‖x‖/s)^2≤1 := pow_le_one₀ (by positivity) ((div_le_one sp).2 l)
    have t0 := sq_nonneg (‖x‖/s)
    --> t0 : 0 ≤ (‖x‖ / s) ^ 2
    have t1 : ‖(‖x‖/s)^2‖≤1 := abs_le.2 ⟨by linarith,t⟩
    have t2 : ‖3-(‖x‖/s)^2‖≤3 := abs_le.2 ⟨by linarith,by linarith⟩
    have t3 : ‖s⁻¹‖≤‖‖x‖⁻¹‖ := by simpa [abs_of_pos sp] using inv_anti₀ hx l
    refine norm_add₃_le.trans ?_
    --> ⊢ ‖k s * (s⁻¹ * D x)‖ + ‖deriv k s * (‖x‖ / s) ^ 2 * f x‖ + ‖k s * (3 - (‖x‖ / s) ^ 2) * (s⁻¹ * f x)‖ ≤ b x
    simp only [b,norm_mul]; /-> ⊢ ‖k s‖ * (‖s⁻¹‖ * ‖D x‖) + ‖deriv k s‖ * ‖(‖x‖ / s) ^ 2‖ * ‖f x‖ + ‖k s‖ * ‖3 - (‖x‖ / s) ^ 2‖ * (‖s⁻¹‖ * ‖f x‖) ≤ M * (‖‖x‖⁻¹‖ * ‖D x‖) + M * 1 * ‖f x‖ + M * 3 * (‖‖x‖⁻¹‖ * ‖f x‖) -/ gcongr
  have e : (fun x => F ‖x‖ x) =ᵐ[volume] (fun x : S => k ‖x‖/‖x‖*D x+(deriv k ‖x‖+2*k ‖x‖/‖x‖)*f x) := by
    filter_upwards [ne0] with x hx
    --> x : S;  hx : 0 < ‖x‖  ⊢ F ‖x‖ x = k ‖x‖ / ‖x‖ * D x + (deriv k ‖x‖ + 2 * k ‖x‖ / ‖x‖) * f x
    simp only [F,div_self hx.ne']; /-> ⊢ k ‖x‖ * (‖x‖⁻¹ * D x) + deriv k ‖x‖ * 1 ^ 2 * f x + k ‖x‖ * (3 - 1 ^ 2) * (‖x‖⁻¹ * f x) = … -/ ring
  have ev : ∀ᶠ a : ℝ in 𝓝[>] 0, a ∈ Ioo 0 1 := Ioo_mem_nhdsGT one_pos
  constructor
  --> ⊢ Integrable … volume
  · refine (ib.mono' ?_ (ne0.mono fun x hx => bd x hx _ le_rfl (by simp))).congr e
    --> ⊢ AEStronglyMeasurable (fun x => F ‖x‖ x) volume
    have := hf.s.continuous
    --> this : Continuous f
    have := fun v => (d_cont hf.s v).measurable
    --> this : ∀ (v : S), Measurable (d v f)
    apply Measurable.aestronglyMeasurable; simp only [F,D]; /-> ⊢ Measurable fun x => k ‖x‖ * (‖x‖⁻¹ * ∑ x_1, x.ofLp x_1 * d (ee x_1) f x) + deriv k ‖x‖ * (‖x‖ / ‖x‖) ^ 2 * f x + k ‖x‖ * (3 - (‖x‖ / ‖x‖) ^ 2) * (‖x‖⁻¹ * f x) -/ fun_prop
  --> ⊢ ∫ (x : S), k ‖x‖ / ‖x‖ * ∑ i, x.ofLp i * d (ee i) f x + (deriv k ‖x‖ + 2 * k ‖x‖ / ‖x‖) * f x = 0
  refine (integral_congr_ae e).symm.trans (tendsto_nhds_unique (tendsto_integral_filter_of_dominated_convergence (l:=𝓝[>] (0:ℝ)) (F:=fun a x => F (sr a ‖x‖) x) b (ev.mono fun a h => (h1 a h.1).i.1) ?_ ib ?_) (tendsto_const_nhds.congr' (ev.mono fun a h => (h1 a h.1).e.symm)))
  --> ⊢ ∀ᶠ (n : ℝ) in 𝓝[>] 0, ∀ᵐ (a : S), ‖F (sr n ‖a‖) a‖ ≤ b a
  · exact ev.mono fun a h => ne0.mono fun x hx => bd x hx _ (sr_ge _ _) (Real.sqrt_le_iff.2 ⟨by positivity,by nlinarith [h.1,h.2]⟩)
  --> ⊢ ∀ᵐ (a : S), Tendsto (fun n => F (sr n ‖a‖) a) (𝓝[>] 0) (𝓝 (F ‖a‖ a))
  · filter_upwards [ne0] with x hx
    --> x : S;  hx : 0 < ‖x‖  ⊢ Tendsto (fun n => F (sr n ‖x‖) x) (𝓝[>] 0) (𝓝 (F ‖x‖ x))
    have : ContinuousAt (fun s => F s x) ‖x‖ := by simp only [F]; /-> ⊢ ContinuousAt (fun s => k s * (s⁻¹ * D x) + deriv k s * (‖x‖ / s) ^ 2 * f x + k s * (3 - (‖x‖ / s) ^ 2) * (s⁻¹ * f x)) ‖x‖ -/ fun_prop (disch := exact hx.ne')
    exact this.tendsto.comp (sr_lim x)
lemma HI.le0 {f h : S → ℝ} {a b} (p : HI f a) (q : HI h b) (H : ∀ x, 0<‖x‖ → f x ≤ h x) : a ≤ b := by
  rw [← p.e,← q.e]; /-> ⊢ ∫ (x : S), f x ≤ ∫ (x : S), h x -/ exact integral_mono_ae p.i q.i (ne0.mono H)
lemma sos (x : S) (hx : 0<‖x‖) (D : Fin 3 → ℝ) (y : ℝ) : 0≤(∑ i, D i*D i)+2*y/‖x‖*(∑ i, x i*D i)+y^2 := by
  have h : 0≤∑ i, (D i+y/‖x‖*x i)^2 := by positivity
  have e : y^2=(y/‖x‖)^2*‖x‖^2 := by field_simp
  rw [e,nsq]; simp only [Fin.sum_univ_three] at *; /-> h : 0 ≤ (D 0 + y / ‖x‖ * x.ofLp 0) ^ 2 + (D 1 + y / ‖x‖ * x.ofLp 1) ^ 2 + (D 2 + y / ‖x‖ * x.ofLp 2) ^ 2  ⊢ 0 ≤ D 0 * D 0 + D 1 * D 1 + D 2 * D 2 + 2 * y / ‖x‖ * (x.ofLp 0 * D 0 + x.ofLp 1 * D 1 + x.ofLp 2 * D 2) + (y / ‖x‖) ^ 2 * (x.ofLp 0 ^ 2 + x.ofLp 1 ^ 2 + x.ofLp 2 ^ 2) -/ linear_combination h
lemma hyd0 {f : S → ℝ} (hf : Te f) (t : ℝ) : 0≤ B ee (fun x => t^2/2-t*‖x‖⁻¹) f f := by
  refine ((ibp (hf.mul hf.s) (k:=fun _ => -t/2) contDiff_const)).le0 (hB ee (li_sub (li_c _) (li_mul t li0)) hf hf) fun x hx => ?_
  --> x : S;  hx : 0 < ‖x‖
  --> ⊢ -t / 2 / ‖x‖ * ∑ i, x.ofLp i * d (ee i) (fun x => f x * f x) x + (deriv (fun x => -t / 2) ‖x‖ + 2 * (-t / 2) / ‖x‖) * (f x * f x) ≤ bf ee (fun x => t ^ 2 / 2 - t * ‖x‖⁻¹) f f x
  have := sos x hx (fun i => d (ee i) f x) (t*f x)
  --> this : 0 ≤ ∑ i, d (ee i) f x * d (ee i) f x + 2 * (t * f x) / ‖x‖ * ∑ i, x.ofLp i * d (ee i) f x + (t * f x) ^ 2
  simp only [bf,d_mul hf.s hf.s,Fin.sum_univ_three,deriv_const] at *
  --> this : 0 ≤ d (ee 0) f x * d (ee 0) f x + d (ee 1) f x * d (ee 1) f x + d (ee 2) f x * d (ee 2) f x + 2 * (t * f x) / ‖x‖ * (x.ofLp 0 * d (ee 0) f x + x.ofLp 1 * d (ee 1) f x + x.ofLp 2 * d (ee 2) f x) + (t * f x) ^ 2
  --> ⊢ -t / 2 / ‖x‖ * (x.ofLp 0 * (d (ee 0) f x * f x + f x * d (ee 0) f x) + x.ofLp 1 * (d (ee 1) f x * f x + f x * d (ee 1) f x) + x.ofLp 2 * (d (ee 2) f x * f x + f x * d (ee 2) f x)) + (0 + 2 * (-t / 2) / ‖x‖) * (f x * f x) ≤ (d (ee 0) f x * d (ee 0) f x + d (ee 1) f x * d (ee 1) f x + d (ee 2) f x * d (ee 2) f x) / 2 + (t ^ 2 / 2 - t * ‖x‖⁻¹) * (f x * f x)
  linear_combination this/2
lemma B_tr (V f : S → ℝ) (c) : B ee (fun x => V (x+c)) (fun x => f (x+c)) (fun x => f (x+c))=B ee V f f := by
  unfold B; rw [← integral_add_right_eq_self (bf ee V f f) c]; /-> ⊢ ∫ (x : S), bf ee (fun x => V (x + c)) (fun x => f (x + c)) (fun x => f (x + c)) x = ∫ (x : S), bf ee V f f (x + c) ∂volume -/ simp only [bf,d,add_right_comm]
lemma hyd {f : S → ℝ} (hf : Te f) (t : ℝ) (c : S) : 0≤ B ee (fun x => t^2/2-t*‖x-c‖⁻¹) f f := by
  rw [← B_tr _ _ c]; /-> ⊢ 0 ≤ B ee (fun x => t ^ 2 / 2 - t * ‖x + c - c‖⁻¹) (fun x => f (x + c)) fun x => f (x + c) -/ simpa using hyd0 (hf.tr c) t
def th (e t : ℝ) := ∫ s in (0:ℝ)..t, Real.smoothTransition (s/e)
lemma stc (e : ℝ) : Continuous fun s => Real.smoothTransition (s/e) := by fun_prop
lemma th_d (e t) : HasDerivAt (th e) (Real.smoothTransition (t/e)) t := ((stc e).integral_hasStrictDerivAt 0 t).hasDerivAt
lemma th_sm (e) : Sm (th e) := by
  refine contDiff_infty_iff_deriv.2 ⟨fun t => (th_d e t).differentiableAt,?_⟩
  --> ⊢ ContDiff ℝ (↑⊤) (deriv (th e))
  rw [funext fun t => (th_d e t).deriv]; /-> ⊢ ContDiff ℝ ↑⊤ fun t => (t / e).smoothTransition -/ exact Real.smoothTransition.contDiff.comp (by fun_prop)
lemma st0 {e t : ℝ} (h : 0< e) (H : t≤0) : Real.smoothTransition (t/e)=0 := Real.smoothTransition.zero_of_nonpos (div_nonpos_of_nonpos_of_nonneg H h.le)
lemma th0 {e t} (h : 0< e) (H : t≤0) : th e t=0 := by
  rw [th,intervalIntegral.integral_congr (g:=fun _ => 0)]; /-> ⊢ ∫ (x : ℝ) in 0..t, 0 = 0 -/ simp
  --> ⊢ EqOn (fun s => (s / e).smoothTransition) (fun x => 0) (uIcc 0 t)
  intro s hs; rw [uIcc_of_ge H] at hs; /-> s : ℝ;  hs : s ∈ Icc t 0  ⊢ (fun s => (s / e).smoothTransition) s = (fun x => 0) s -/ exact st0 h hs.2
lemma th_nn {e} (h : 0< e) (t) : 0≤ th e t := by
  rcases le_total t 0 with H|H
  --> H : t ≤ 0
  · rw [th0 h H]
  --> H : 0 ≤ t
  · exact intervalIntegral.integral_nonneg H fun _ _ => Real.smoothTransition.nonneg _
lemma th_le {e t u} (h : 0< e) (a : t≤ u) (b : 0≤ u) : th e t≤ u := by
  rcases le_total t 0 with H|H
  --> H : t ≤ 0
  · rwa [th0 h H]
  --> H : 0 ≤ t
  · exact (intervalIntegral.integral_mono (g:=fun _ => 1) H ((stc e).intervalIntegrable _ _) (by simp) fun _ => Real.smoothTransition.le_one _).trans (by simpa)
lemma th_ge {e} (h : 0< e) (t) : t-e≤ th e t := by
  rcases le_or_gt t e with H|H
  --> H : t ≤ e
  · linarith [th_nn h t]
  --> H : e < t
  obtain ⟨c,a,b⟩ := exists_hasDerivAt_eq_slope (th e) _ H (th_sm e).continuous.continuousOn fun x _ => th_d e x
  --> c : ℝ;  a : c ∈ Ioo e t;  b : (c / e).smoothTransition = (th e t - th e e) / (t - e)
  rw [Real.smoothTransition.one_of_one_le ((one_le_div h).2 a.1.le),eq_div_iff (by linarith)] at b
  --> b : 1 * (t - e) = th e t - th e e
  linarith [th_nn h e]
lemma expi : ∃ c>0, ∀ z : ℝ, 0< z → HI (fun x : S => Real.exp (-z*‖x‖)^2) (c/z^3) ∧ HI (fun x : S => ‖x‖⁻¹*Real.exp (-z*‖x‖)^2) (c/z^3*z) := by
  have p : 0< volume.real (Metric.ball (0:S) 1) := ENNReal.toReal_pos (Metric.measure_ball_pos _ _ one_pos).ne' measure_ball_lt_top.ne
  refine ⟨3/4*volume.real (Metric.ball (0:S) 1),by positivity,fun z hz => ?_⟩
  --> z : ℝ;  hz : 0 < z
  --> ⊢ HI (fun x => Real.exp (-z * ‖x‖) ^ 2) (3 / 4 * volume.real (Metric.ball 0 1) / z ^ 3) ∧ HI … (3 / 4 * volume.real (Metric.ball 0 1) / z ^ 3 * z)
  have k (f : S → ℝ) (a : ℝ) (h : 0< a) (e : ∫ x, f x=a) : HI f a := ⟨.of_integral_ne_zero (e ▸ h.ne'),e⟩
  have g (n : ℕ) : ∫ r in Ioi (0:ℝ), r^n*Real.exp (-z*r)^2=(1/(2*z))^(n+1)*n.factorial := by
    have := Real.integral_rpow_mul_exp_neg_mul_Ioi (a:=n+1) (r:=2*z) (by positivity) (by positivity)
    --> this : ∫ (t : ℝ) in Ioi 0, t ^ (↑n + 1 - 1) * Real.exp (-(2 * z * t)) = (1 / (2 * z)) ^ (↑n + 1) * Real.Gamma (↑n + 1)
    rw [Real.Gamma_nat_eq_factorial,add_sub_cancel_right,← Nat.cast_succ] at this
    --> this : ∫ (t : ℝ) in Ioi 0, t ^ ↑n * Real.exp (-(2 * z * t)) = (1 / (2 * z)) ^ ↑n.succ * ↑n.factorial
    simp only [Real.rpow_natCast] at this
    --> this : ∫ (t : ℝ) in Ioi 0, t ^ n * Real.exp (-(2 * z * t)) = (1 / (2 * z)) ^ n.succ * ↑n.factorial
    rw [← this]; congr 1; ext r; rw [pow_two,← Real.exp_add]; congr 2; /-> r : ℝ  ⊢ -z * r + -z * r = -(2 * z * r) -/ ring
  constructor <;> apply k _ _ (by positivity)
  --> ⊢ ∫ (x : S), Real.exp (-z * ‖x‖) ^ 2 = 3 / 4 * volume.real (Metric.ball 0 1) / z ^ 3
  · rw [integral_fun_norm_addHaar volume (fun r => Real.exp (-z*r)^2)]
    --> ⊢ Module.finrank ℝ S • volume.real (Metric.ball 0 1) • ∫ (y : ℝ) in Ioi 0, y ^ (Module.finrank ℝ S - 1) • Real.exp (-z * y) ^ 2 = …
    simp only [finrank_euclideanSpace_fin,smul_eq_mul,g]; norm_num; /-> ⊢ 3 * (volume.real (Metric.ball 0 1) * ((z⁻¹ * (1 / 2)) ^ 3 * 2)) = … -/ ring
  --> ⊢ ∫ (x : S), ‖x‖⁻¹ * Real.exp (-z * ‖x‖) ^ 2 = 3 / 4 * volume.real (Metric.ball 0 1) / z ^ 3 * z
  · rw [integral_fun_norm_addHaar volume (fun r => r⁻¹*Real.exp (-z*r)^2)]
    --> ⊢ Module.finrank ℝ S • volume.real (Metric.ball 0 1) • ∫ (y : ℝ) in Ioi 0, y ^ (Module.finrank ℝ S - 1) • (y⁻¹ * Real.exp (-z * y) ^ 2) = …
    have (r b : ℝ) : r^(3-1)*(r⁻¹*b)=r^1*b := by by_cases h : r=0; simp [h]; norm_num; /-> h : ¬r = 0  ⊢ r ^ 2 * (r⁻¹ * b) = r * b -/ field_simp
    simp only [finrank_euclideanSpace_fin,smul_eq_mul,this,g]; norm_num; field_simp; /-> ⊢ 4 = 2 ^ 2 -/ ring
lemma trial (z b c : ℝ) (hz : 0< z) (H : z^2/2+c-b*z<0) : ∃ u, Te u ∧ B ee (fun x => c-b*‖x‖⁻¹) u u<0 := by
  let w (a) (x : S) := Real.exp (-z*sr a ‖x‖)
  let u (a) (x : S) := th a (w a x-a)
  have wl (a x) : w a x≤ Real.exp (-z*‖x‖) := Real.exp_le_exp.2 (by nlinarith [sr_ge a ‖x‖])
  have wp (a x) : 0< w a x := Real.exp_pos _
  have ul (a) (h : 0< a) (x) : u a x≤ w a x := th_le h (by linarith) (wp a x).le
  have te (a) (h : 0< a) : Te (u a) := by
    refine ⟨(th_sm a).comp ((contDiff_const.mul (sr_sm h)).exp.sub contDiff_const),.intro (isCompact_closedBall 0 (-Real.log a/z)) fun x hx => th0 h ?_⟩
    --> x : S;  hx : x ∉ Metric.closedBall 0 (-Real.log a / z)  ⊢ w a x - a ≤ 0
    simp only [mem_closedBall_zero_iff,not_le,div_lt_iff₀ hz] at hx
    --> hx : -Real.log a < ‖x‖ * z
    have : Real.exp (-z*‖x‖)≤ a := (Real.le_log_iff_exp_le h).1 (by linarith)
    linarith [wl a x]
  have e (a) (h : 0< a) (x) : bf ee (fun x => c-b*‖x‖⁻¹) (u a) (u a) x = z^2/2*(Real.smoothTransition ((w a x-a)/a)*w a x*(‖x‖/sr a ‖x‖))^2+(c-b*‖x‖⁻¹)*u a x^2 := by
    have := d_rad h (k:=fun s => th a (Real.exp (-z*s)-a)) x ((th_d a _).comp _ (((hasDerivAt_id' _).const_mul (-z)).exp.sub_const a))
    --> this : ∀ (i : Fin 3), d (ee i) (fun x => th a (Real.exp (-z * sr a ‖x‖) - a)) x = ((Real.exp (-z * sr a ‖x‖) - a) / a).smoothTransition * (Real.exp (-z * sr a ‖x‖) * (-z * 1)) / sr a ‖x‖ * x.ofLp i
    simp only [bf,u,w,this,mul_pow,div_pow,nsq,Fin.sum_univ_three]; ring
  obtain ⟨m,hm,k⟩ := expi
  --> m : ℝ;  hm : m > 0
  --> k : ∀ (z : ℝ), 0 < z → HI (fun x => Real.exp (-z * ‖x‖) ^ 2) (m / z ^ 3) ∧ HI (fun x => ‖x‖⁻¹ * Real.exp (-z * ‖x‖) ^ 2) (m / z ^ 3 * z)
  obtain ⟨i,j⟩ := k z hz
  --> i : HI (fun x => Real.exp (-z * ‖x‖) ^ 2) (m / z ^ 3)
  --> j : HI (fun x => ‖x‖⁻¹ * Real.exp (-z * ‖x‖) ^ 2) (m / z ^ 3 * z)
  have ev : ∀ᶠ a : ℝ in 𝓝[>] 0, 0< a := self_mem_nhdsWithin
  have T := tendsto_integral_filter_of_dominated_convergence (f:=fun x : S => (z^2/2+c)*Real.exp (-z*‖x‖)^2+(-b)*(‖x‖⁻¹*Real.exp (-z*‖x‖)^2)) _
    (ev.mono fun a h => (bi ee (li_sub (li_c c) (li_mul b li0)) (te a h) (te a h)).1) ?_ ((i.mul (z^2/2+|c|)).add (j.mul |b|)).i ?_
  --> T : Tendsto (fun n => ∫ (a : S), bf ee (fun x => c - b * ‖x‖⁻¹) (u n) (u n) a) (𝓝[>] 0) (𝓝 (∫ (a : S), (z ^ 2 / 2 + c) * Real.exp (-z * ‖a‖) ^ 2 + -b * (‖a‖⁻¹ * Real.exp (-z * ‖a‖) ^ 2)))
  · rw [((i.mul _).add (j.mul _)).e] at T
    --> T : Tendsto … (𝓝[>] 0) (𝓝 ((z ^ 2 / 2 + c) * (m / z ^ 3) + -b * (m / z ^ 3 * z)))
    obtain ⟨a,h,l⟩ := (ev.and (T.eventually_lt_const (u:=0) (by nlinarith [show 0< m/z^3 by positivity]))).exists
    --> a : ℝ;  h : 0 < a;  l : ∫ (a_1 : S), bf ee (fun x => c - b * ‖x‖⁻¹) (u a) (u a) a_1 < 0
    exact ⟨_,te a h,l⟩
  --> ⊢ ∀ᶠ (n : ℝ) in 𝓝[>] 0, ∀ᵐ (a : S), ‖bf ee (fun x => c - b * ‖x‖⁻¹) (u n) (u n) a‖ ≤ (z ^ 2 / 2 + |c|) * Real.exp (-z * ‖a‖) ^ 2 + |b| * (‖a‖⁻¹ * Real.exp (-z * ‖a‖) ^ 2)
  · refine ev.mono fun a h => .of_forall fun x => ?_
    --> a : ℝ;  h : 0 < a;  x : S
    --> ⊢ ‖bf ee (fun x => c - b * ‖x‖⁻¹) (u a) (u a) x‖ ≤ (z ^ 2 / 2 + |c|) * Real.exp (-z * ‖x‖) ^ 2 + |b| * (‖x‖⁻¹ * Real.exp (-z * ‖x‖) ^ 2)
    rw [e a h]
    --> ⊢ ‖z ^ 2 / 2 * (((w a x - a) / a).smoothTransition * w a x * (‖x‖ / sr a ‖x‖)) ^ 2 + (c - b * ‖x‖⁻¹) * u a x ^ 2‖ ≤ …
    have := sr_pos h ‖x‖
    --> this : 0 < sr a ‖x‖
    have := wp a x
    --> this : 0 < w a x
    have := Real.smoothTransition.nonneg ((w a x-a)/a)
    --> this : 0 ≤ ((w a x - a) / a).smoothTransition
    calc _ ≤ z^2/2*(1*Real.exp (-z*‖x‖)*1)^2+(|c|+|b| *‖x‖⁻¹)*Real.exp (-z*‖x‖)^2 := by
          refine (norm_add_le _ _).trans ?_
          --> ⊢ ‖…‖ + ‖(c - b * ‖x‖⁻¹) * u a x ^ 2‖ ≤ …
          rw [Real.norm_of_nonneg (by positivity),norm_mul,Real.norm_of_nonneg (sq_nonneg _)]
          --> ⊢ … + ‖c - b * ‖x‖⁻¹‖ * u a x ^ 2 ≤ …
          gcongr
          --> ⊢ ((w a x - a) / a).smoothTransition ≤ 1
          all_goals first | exact Real.smoothTransition.le_one _ | exact wl a x | exact th_nn h _ | exact (ul a h x).trans (wl a x) | exact (div_le_one (sr_pos h _)).2 (sr_ge _ _) | exact (norm_sub_le _ _).trans (by simp)
      _ = _ := by ring
  --> ⊢ ∀ᵐ (a : S), Tendsto (fun n => bf ee (fun x => c - b * ‖x‖⁻¹) (u n) (u n) a) (𝓝[>] 0) (𝓝 ((z ^ 2 / 2 + c) * Real.exp (-z * ‖a‖) ^ 2 + -b * (‖a‖⁻¹ * Real.exp (-z * ‖a‖) ^ 2)))
  · filter_upwards [ne0] with x hx
    --> x : S;  hx : 0 < ‖x‖
    --> ⊢ Tendsto (fun n => bf ee (fun x => c - b * ‖x‖⁻¹) (u n) (u n) x) (𝓝[>] 0) (𝓝 ((z ^ 2 / 2 + c) * Real.exp (-z * ‖x‖) ^ 2 + -b * (‖x‖⁻¹ * Real.exp (-z * ‖x‖) ^ 2)))
    have t0 : Tendsto (fun a : ℝ => a) (𝓝[>] 0) (𝓝 0) := nhdsWithin_le_nhds
    have t1 : Tendsto (fun a => w a x) _ _ := ((sr_lim x).const_mul (-z)).rexp
    --> t1 : Tendsto (fun a => w a x) (𝓝[>] 0) (𝓝 (Real.exp (-z * ‖x‖)))
    have t2 := (t1.sub t0).sub t0
    --> t2 : Tendsto (fun x_1 => w x_1 x - x_1 - x_1) (𝓝[>] 0) (𝓝 (Real.exp (-z * ‖x‖) - 0 - 0))
    simp only [sub_zero] at t2
    --> t2 : Tendsto (fun x_1 => w x_1 x - x_1 - x_1) (𝓝[>] 0) (𝓝 (Real.exp (-z * ‖x‖)))
    have t3 := tendsto_of_tendsto_of_tendsto_of_le_of_le' t2 t1 (ev.mono fun a h => th_ge h _) (ev.mono fun a h => ul a h x)
    --> t3 : Tendsto (fun a => th a (w a x - a)) (𝓝[>] 0) (𝓝 (Real.exp (-z * ‖x‖)))
    have t4 := (((t1.mul (((sr_lim x).inv₀ hx.ne').const_mul ‖x‖)).pow 2).const_mul (z^2/2)).add ((t3.pow 2).const_mul (c-b*‖x‖⁻¹))
    --> t4 : Tendsto (fun x_1 => z ^ 2 / 2 * (w x_1 x * (‖x‖ * (sr x_1 ‖x‖)⁻¹)) ^ 2 + (c - b * ‖x‖⁻¹) * th x_1 (w x_1 x - x_1) ^ 2) (𝓝[>] 0) (𝓝 (z ^ 2 / 2 * (Real.exp (-z * ‖x‖) * (‖x‖ * ‖x‖⁻¹)) ^ 2 + (c - b * ‖x‖⁻¹) * Real.exp (-z * ‖x‖) ^ 2))
    refine (t4.congr' ?_).mono_right (le_of_eq (congrArg _ ?_))
    --> ⊢ (fun x_1 => z ^ 2 / 2 * (w x_1 x * (‖x‖ * (sr x_1 ‖x‖)⁻¹)) ^ 2 + (c - b * ‖x‖⁻¹) * th x_1 (w x_1 x - x_1) ^ 2) =ᶠ[𝓝[>] 0] fun n => …
    · filter_upwards [ev,t2.eventually_const_lt (Real.exp_pos _)] with a h l
      --> a : ℝ;  h : 0 < a;  l : 0 < w a x - a - a
      --> ⊢ z ^ 2 / 2 * (w a x * (‖x‖ * (sr a ‖x‖)⁻¹)) ^ 2 + (c - b * ‖x‖⁻¹) * th a (w a x - a) ^ 2 = bf ee (fun x => c - b * ‖x‖⁻¹) (u a) (u a) x
      rw [e a h,Real.smoothTransition.one_of_one_le ((one_le_div h).2 (by linarith))]; simp only [u]; /-> ⊢ … = z ^ 2 / 2 * (1 * w a x * (‖x‖ / sr a ‖x‖)) ^ 2 + (c - b * ‖x‖⁻¹) * th a (w a x - a) ^ 2 -/ ring
    --> ⊢ z ^ 2 / 2 * (Real.exp (-z * ‖x‖) * (‖x‖ * ‖x‖⁻¹)) ^ 2 + (c - b * ‖x‖⁻¹) * Real.exp (-z * ‖x‖) ^ 2 = … + …
    · rw [mul_inv_cancel₀ hx.ne']; /-> ⊢ z ^ 2 / 2 * (Real.exp (-z * ‖x‖) * 1) ^ 2 + … = … -/ ring
lemma li_comp {E : Type} [NormedAddCommGroup E] [MeasureSpace E] [BorelSpace E] {V : E → ℝ} (s : E ≃ₜ E) (m : MeasurePreserving s) (h : LI V) : LI (fun x => V (s x)) :=
  (locallyIntegrable_map_homeomorph s).1 (by rwa [m.map_eq])
def cA : S := !₂[0,0,-0.087]
def cB : S := !₂[0,0,0.613]-cA
def v1 (x : S) : ℝ := (-14)*‖x‖⁻¹+(-2)*‖x-cB‖⁻¹
lemma liv : LI v1 := li_add (li_mul _ li0) (li_mul _ (li_comp (Homeomorph.subRight cB) (measurePreserving_sub_right _ cB) li0))
def One1 (I K a : ℝ) (g : S → ℝ) := Sm g ∧ (∀ x, 0≤ g x) ∧ ∀ f, Te f → Real.pi*(∫ x, spike a ‖x‖*f x^2) ≤ K*(∫ x, f x^2)+B ee (fun x => v1 x+I) (fun x => g x*f x) f
def OneP (I K : ℝ) := ∀ᶠ a in 𝓝[>] 0, ∃ g, Te g ∧ One1 I K a g
lemma spc {a} (h : 0< a) : Continuous fun x : S => spike a ‖x‖ := by
  unfold spike; /-> ⊢ Continuous fun x => 3 * a ^ 2 / (4 * Real.pi * √(‖x‖ ^ 2 + a ^ 2) ^ 5) -/ exact continuous_const.div (by fun_prop) fun x => by positivity
lemma exG {p : ℝ → ℝ} {R : ℝ} (hR : 0< R) (hp : Sm p) (pn : ∀ s, 0< s → 0≤ p s) (pz : ∀ s, R≤ s → p s=0) :
    ∃ G : ℝ → ℝ, ContDiffOn ℝ (⊤:ℕ∞) G (Ioi 0) ∧ (∀ s, 0< s → HasDerivAt G (-(p s/s^2)) s) ∧ (∀ s, R≤ s → G s=0) ∧ ∀ s, 0< s → 0≤ G s := by
  have c : ContDiffOn ℝ (⊤:ℕ∞) (fun s => p s/s^2) (Ioi 0) := hp.contDiffOn.div (by fun_prop) fun s (h : 0< s) => by positivity
  let G (s : ℝ) := ∫ t in s..R, p t/t^2
  have D (s) (h : 0< s) : HasDerivAt G (-(p s/s^2)) s :=
    intervalIntegral.integral_hasDerivAt_left (c.continuousOn.mono fun t (ht : t ∈ uIcc s R) => (lt_min h hR).trans_le ht.1).intervalIntegrable (c.continuousOn.stronglyMeasurableAtFilter isOpen_Ioi s h) (c.continuousOn.continuousAt (Ioi_mem_nhds h))
  have Z (s) (h : R≤ s) : G s=0 := by
    simp only [G]; rw [intervalIntegral.integral_congr (g:=fun _ => 0)]; /-> ⊢ ∫ (x : ℝ) in s..R, 0 = 0 -/ simp
    --> ⊢ EqOn (fun t => p t / t ^ 2) (fun x => 0) (uIcc s R)
    intro t ht; rw [uIcc_of_ge h] at ht; /-> t : ℝ;  ht : t ∈ Icc R s  ⊢ (fun t => p t / t ^ 2) t = (fun x => 0) t -/ simp [pz t ht.1]
  refine ⟨G,(contDiffOn_infty_iff_deriv_of_isOpen isOpen_Ioi).2 ⟨fun s h => (D s h).differentiableAt.differentiableWithinAt,c.neg.congr fun s h => (D s h).deriv⟩,D,Z,fun s h => ?_⟩
  --> s : ℝ;  h : 0 < s
  rcases le_total R s with H|H
  --> H : R ≤ s
  · rw [Z s H]
  --> H : s ≤ R
  · exact intervalIntegral.integral_nonneg H fun t ht => div_nonneg (pn t (h.trans_le ht.1)) (sq_nonneg _)
lemma alg {r s a p q y Y K : ℝ} (hr : 0< r) (l : r≤ s) (e : s^2=r^2+a^2) (hp : 0≤ p) (hY : 0≤ Y) (hy : y≤ Y) (hK : 0≤ K)
    (c : 0≤4*K*s^2+q-2*p*Y) (b : 0≤4*s^5+a^2*(3*(p-1)-p*Y*s)) :
    3*a^2/(4*s^5) ≤ K+1+3*p*(s^2-r^2)/(4*s^5)+q*r^2/(4*s^4)-p*y*r/(2*s^3) := by
  have hs := hr.trans_le l
  --> hs : 0 < s
  have h1 : 0≤4*K*s^3*a^2+p*Y*s*(s-r)^2 := by positivity
  have h2 := mul_nonneg c (show 0≤ r^2*s by positivity)
  --> h2 : 0 ≤ (4 * K * s ^ 2 + q - 2 * p * Y) * (r ^ 2 * s)
  have h3 := mul_le_mul_of_nonneg_left hy (show 0≤2*p*r*s^2 by positivity)
  --> h3 : 2 * p * r * s ^ 2 * y ≤ 2 * p * r * s ^ 2 * Y
  rw [show a^2=s^2-r^2 by linarith] at b h1 ⊢
  --> b : 0 ≤ 4 * s ^ 5 + (s ^ 2 - r ^ 2) * (3 * (p - 1) - p * Y * s)
  --> h1 : 0 ≤ 4 * K * s ^ 3 * (s ^ 2 - r ^ 2) + p * Y * s * (s - r) ^ 2
  --> ⊢ 3 * (s ^ 2 - r ^ 2) / (4 * s ^ 5) ≤ …
  field_simp; /-> ⊢ 3 * (s ^ 2 - r ^ 2) * 2 ≤ (s ^ 5 * 4 * (K + 1) + 3 * (s ^ 2 - r ^ 2) * p + s * r ^ 2 * q) * 2 - s ^ 2 * r * 4 * p * y -/ linarith
lemma onep {p y : ℝ → ℝ} {R I K : ℝ} (hR : 0< R) (R4 : R≤1/4) (hK : 0≤ K) (hp : Sm p) (hy : Sm y) (pn : ∀ s, 0< s → 0≤ p s) (pz : ∀ s, R≤ s → p s=0) (p0 : 1< p 0)
    (ym : ∀ r s, 0≤ r → r≤ s → 0≤ y r ∧ y r≤ y s)
    (c1 : ∀ s, 0< s → 0≤4*K*s^2+deriv p s-2*p s*y s)
    (c2 : ∀ r, 0< r → r≤ R → 0≤ deriv y r/2+(y r-14)/r-y r^2/2+I-20/7-32/5*r) : OneP I (K+1) := by
  obtain ⟨G,Gs,Gd,Gz,Gn⟩ := exG hR hp pn pz
  --> G : ℝ → ℝ;  Gs : ContDiffOn ℝ (↑⊤) G (Ioi 0);  Gd : ∀ (s : ℝ), 0 < s → HasDerivAt G (-(p s / s ^ 2)) s
  --> Gz : ∀ (s : ℝ), R ≤ s → G s = 0;  Gn : ∀ (s : ℝ), 0 < s → 0 ≤ G s
  have pc := hp.continuous
  --> pc : Continuous p
  have yc := hy.continuous
  --> yc : Continuous y
  have ev : ∀ᶠ a : ℝ in 𝓝 0, ∀ s ∈ Icc 0 R, 0≤4*s^5+a^2*(3*(p s-1)-p s*y s*s) ∨ s<0 := by
    refine isCompact_Icc.eventually_forall_of_forall_eventually fun s hs => ?_
    --> s : ℝ;  hs : s ∈ Icc 0 R
    --> ⊢ ∀ᶠ (z : ℝ × ℝ) in 𝓝 (0, s), 0 ≤ 4 * z.2 ^ 5 + z.1 ^ 2 * (3 * (p z.2 - 1) - p z.2 * y z.2 * z.2) ∨ z.2 < 0
    rcases hs.1.eq_or_lt with rfl|h
    --> hs : 0 ∈ Icc 0 R
    --> ⊢ ∀ᶠ (z : ℝ × ℝ) in 𝓝 (0, 0), 0 ≤ 4 * z.2 ^ 5 + z.1 ^ 2 * (3 * (p z.2 - 1) - p z.2 * y z.2 * z.2) ∨ z.2 < 0
    · have : Continuous fun z : ℝ×ℝ => 3*(p z.2-1)-p z.2*y z.2*z.2 := by fun_prop
      filter_upwards [(this.tendsto (0,0)).eventually_const_lt (u:=0) (by simpa)] with z hz
      --> z : ℝ × ℝ;  hz : 0 < 3 * (p z.2 - 1) - p z.2 * y z.2 * z.2
      exact (le_or_gt 0 z.2).imp (fun _ => by positivity) id
    --> h : 0 < s
    · have : Continuous fun z : ℝ×ℝ => 4*z.2^5+z.1^2*(3*(p z.2-1)-p z.2*y z.2*z.2) := by fun_prop
      filter_upwards [(this.tendsto (0,s)).eventually_const_lt (u:=0) (by simp; positivity)] with z hz using .inl hz.le
  have ev2 : ∀ᶠ a : ℝ in 𝓝 0, a^2< R^5 := ((continuous_pow 2).tendsto (0:ℝ)).eventually_lt_const (by simp; /-> ⊢ 0 < R ^ 5 -/ positivity)
  filter_upwards [self_mem_nhdsWithin,nhdsWithin_le_nhds ev,nhdsWithin_le_nhds ev2] with a (ha : 0< a) e1 (e2 : a^2< R^5)
  --> a : ℝ;  ha : 0 < a
  --> e1 : ∀ s ∈ Icc 0 R, 0 ≤ 4 * s ^ 5 + a ^ 2 * (3 * (p s - 1) - p s * y s * s) ∨ s < 0
  --> e2 : a ^ 2 < R ^ 5  ⊢ ∃ g, Te g ∧ One1 I (K + 1) a g
  have c3 (s) (h : 0< s) : 0≤4*s^5+a^2*(3*(p s-1)-p s*y s*s) := by
    rcases le_total s R with H|H
    --> H : s ≤ R
    · exact (e1 s ⟨h.le,H⟩).resolve_right h.le.not_gt
    --> H : R ≤ s
    · rw [pz s H]; /-> ⊢ 0 ≤ 4 * s ^ 5 + a ^ 2 * (3 * (0 - 1) - 0 * y s * s) -/ linarith [pow_le_pow_left₀ hR.le H 5,sq_nonneg a]
  have gs : Sm (fun x : S => G (sr a ‖x‖)) := Gs.comp_contDiff (sr_sm ha) fun x => sr_pos ha _
  refine ⟨_,⟨gs,.intro (isCompact_closedBall 0 R) fun x hx => Gz _ (le_trans (le_of_lt (by simpa using hx)) (sr_ge _ _))⟩,gs,fun x => Gn _ (sr_pos ha _),fun f hf => ?_⟩
  --> f : S → ℝ;  hf : Te f
  --> ⊢ Real.pi * ∫ (x : S), spike a ‖x‖ * f x ^ 2 ≤ ((K + 1) * ∫ (x : S), f x ^ 2) + B ee (fun x => v1 x + I) (fun x => (fun x => G (sr a ‖x‖)) x * f x) f
  have qs : Sm (fun x : S => p (sr a ‖x‖)/sr a ‖x‖^3) := (hp.comp (sr_sm ha)).div ((sr_sm ha).pow 3) fun x => (pow_pos (sr_pos ha _) 3).ne'
  have ff := hf.mul hf.s
  --> ff : Te fun x => f x * f x
  have := ((hi (hf.sq.iv (spc ha).locallyIntegrable)).mul Real.pi).le0
    (((((hi hf.sq.i).mul (K+1)).add (hB ee (li_add liv (li_c I)) (hf.mul gs) hf)).add ((ibp (ff.mul gs) hy).mul (1/2))).add ((ibp (ff.mul qs) (k:=fun r => r) contDiff_id).mul (1/4))) ?_
  --> this : Real.pi * ∫ (x : S), spike a ‖x‖ * f x ^ 2 ≤ ((K + 1) * ∫ (x : S), f x ^ 2) + B ee (fun x => v1 x + I) (fun x => G (sr a ‖x‖) * f x) f + 1 / 2 * 0 + 1 / 4 * 0
  · simpa using this
  intro x hx
  --> x : S;  hx : 0 < ‖x‖  ⊢ (long)
  have hs := sr_pos ha ‖x‖
  --> hs : 0 < sr a ‖x‖  ⊢ (long)
  have l := sr_ge a ‖x‖
  --> l : ‖x‖ ≤ sr a ‖x‖  ⊢ (long)
  have r1 := d_rad ha x (Gd _ hs)
  --> r1 : ∀ (i : Fin 3), d (ee i) (fun x => G (sr a ‖x‖)) x = -(p (sr a ‖x‖) / sr a ‖x‖ ^ 2) / sr a ‖x‖ * x.ofLp i
  --> ⊢ (long)
  have r2 := d_rad ha (k:=fun s => p s/s^3) x ((hp.differentiable (by simp) _).hasDerivAt.div (hasDerivAt_pow 3 _) (by positivity))
  --> r2 : ∀ (i : Fin 3), d (ee i) (fun x => p (sr a ‖x‖) / sr a ‖x‖ ^ 3) x = (deriv p (sr a ‖x‖) * sr a ‖x‖ ^ 3 - p (sr a ‖x‖) * (↑3 * sr a ‖x‖ ^ (3 - 1))) / (sr a ‖x‖ ^ 3) ^ 2 / sr a ‖x‖ * x.ofLp i
  --> ⊢ (long)
  have h1 := mul_nonneg (Gn _ hs) (sos x hx (fun i => d (ee i) f x) (y ‖x‖*f x))
  --> h1 : 0 ≤ G (sr a ‖x‖) * (∑ i, d (ee i) f x * d (ee i) f x + 2 * (y ‖x‖ * f x) / ‖x‖ * ∑ i, x.ofLp i * d (ee i) f x + (y ‖x‖ * f x) ^ 2)
  --> ⊢ (long)
  have h2 := mul_le_mul_of_nonneg_right (alg hx l (sr_sq _ _) (pn _ hs) (ym _ _ hs.le le_rfl).1 (ym _ _ hx.le l).2 hK (c1 _ hs) (c3 _ hs)) (sq_nonneg (f x))
  --> h2 : 3 * a ^ 2 / (4 * sr a ‖x‖ ^ 5) * f x ^ 2 ≤ (K + 1 + 3 * p (sr a ‖x‖) * (sr a ‖x‖ ^ 2 - ‖x‖ ^ 2) / (4 * sr a ‖x‖ ^ 5) + deriv p (sr a ‖x‖) * ‖x‖ ^ 2 / (4 * sr a ‖x‖ ^ 4) - p (sr a ‖x‖) * y ‖x‖ * ‖x‖ / (2 * sr a ‖x‖ ^ 3)) * f x ^ 2
  --> ⊢ (long)
  have h3 : 0≤ G (sr a ‖x‖)*f x^2*(deriv y ‖x‖/2+y ‖x‖/‖x‖-y ‖x‖^2/2+I+v1 x) := by
    rcases le_total R ‖x‖ with H|H
    --> H : R ≤ ‖x‖
    · simp [Gz _ (H.trans l)]
    --> H : ‖x‖ ≤ R
    refine mul_nonneg (mul_nonneg (Gn _ hs) (sq_nonneg _)) ?_
    --> ⊢ 0 ≤ deriv y ‖x‖ / 2 + y ‖x‖ / ‖x‖ - y ‖x‖ ^ 2 / 2 + I + v1 x
    have n : 0.7≤‖cB‖ := le_trans (by simp [cB,cA]; norm_num) (PiLp.norm_apply_le cB 2)
    have n2 : 0.7-‖x‖≤‖x-cB‖ := by rw [norm_sub_rev]; /-> ⊢ 0.7 - ‖x‖ ≤ ‖cB - x‖ -/ linarith [norm_sub_norm_le cB x]
    have : 2/‖x-cB‖≤20/7+32/5*‖x‖ := by rw [div_le_iff₀ (by linarith)]; /-> ⊢ 2 ≤ (20 / 7 + 32 / 5 * ‖x‖) * ‖x - cB‖ -/ nlinarith
    unfold v1; /-> ⊢ 0 ≤ deriv y ‖x‖ / 2 + y ‖x‖ / ‖x‖ - y ‖x‖ ^ 2 / 2 + I + (-14 * ‖x‖⁻¹ + -2 * ‖x - cB‖⁻¹) -/ linear_combination this+c2 _ hx H
  have sp : Real.pi*(spike a ‖x‖*f x^2)=3*a^2/(4*sr a ‖x‖^5)*f x^2 := by unfold spike sr; /-> ⊢ Real.pi * (3 * a ^ 2 / (4 * Real.pi * √(‖x‖ ^ 2 + a ^ 2) ^ 5) * f x ^ 2) = 3 * a ^ 2 / (4 * √(‖x‖ ^ 2 + a ^ 2) ^ 5) * f x ^ 2 -/ field_simp
  have su (c b e : ℝ) (D : Fin 3 → ℝ) : ∑ i, x i*(c*x i*b+e*D i)=c*b*‖x‖^2+e*∑ i, x i*D i := by simp only [nsq,Fin.sum_univ_three]; /-> ⊢ x.ofLp 0 * (c * x.ofLp 0 * b + e * D 0) + x.ofLp 1 * (c * x.ofLp 1 * b + e * D 1) + x.ofLp 2 * (c * x.ofLp 2 * b + e * D 2) = c * b * (x.ofLp 0 ^ 2 + x.ofLp 1 ^ 2 + x.ofLp 2 ^ 2) + e * (x.ofLp 0 * D 0 + x.ofLp 1 * D 1 + x.ofLp 2 * D 2) -/ ring
  simp only [sp,bf,d_mul gs ff.s,d_mul qs ff.s,d_mul gs hf.s,r1,r2,su]
  simp only [d_mul hf.s hf.s,Fin.sum_univ_three,deriv_id'',Nat.reduceSub,Nat.cast_ofNat] at h1 ⊢
  --> h1 : 0 ≤ G (sr a ‖x‖) * (d (ee 0) f x * d (ee 0) f x + d (ee 1) f x * d (ee 1) f x + d (ee 2) f x * d (ee 2) f x + 2 * (y ‖x‖ * f x) / ‖x‖ * (x.ofLp 0 * d (ee 0) f x + x.ofLp 1 * d (ee 1) f x + x.ofLp 2 * d (ee 2) f x) + (y ‖x‖ * f x) ^ 2)
  --> ⊢ (long)
  generalize sr a ‖x‖=s at *
  --> s : ℝ;  hs : 0 < s;  l : ‖x‖ ≤ s
  --> r1 : ∀ (i : Fin 3), d (ee i) (fun x => G (sr a ‖x‖)) x = -(p s / s ^ 2) / s * x.ofLp i
  --> r2 : ∀ (i : Fin 3), … = (deriv p s * s ^ 3 - p s * (↑3 * s ^ (3 - 1))) / (s ^ 3) ^ 2 / s * x.ofLp i
  --> h2 : 3 * a ^ 2 / (4 * s ^ 5) * f x ^ 2 ≤ (K + 1 + 3 * p s * (s ^ 2 - ‖x‖ ^ 2) / (4 * s ^ 5) + deriv p s * ‖x‖ ^ 2 / (4 * s ^ 4) - p s * y ‖x‖ * ‖x‖ / (2 * s ^ 3)) * f x ^ 2
  --> h3 : 0 ≤ G s * f x ^ 2 * (deriv y ‖x‖ / 2 + y ‖x‖ / ‖x‖ - y ‖x‖ ^ 2 / 2 + I + v1 x)
  --> sp : Real.pi * (spike a ‖x‖ * f x ^ 2) = 3 * a ^ 2 / (4 * s ^ 5) * f x ^ 2
  --> h1 : 0 ≤ G s * (d (ee 0) f x * d (ee 0) f x + d (ee 1) f x * d (ee 1) f x + d (ee 2) f x * d (ee 2) f x + 2 * (y ‖x‖ * f x) / ‖x‖ * (x.ofLp 0 * d (ee 0) f x + x.ofLp 1 * d (ee 1) f x + x.ofLp 2 * d (ee 2) f x) + (y ‖x‖ * f x) ^ 2)
  --> ⊢ (long)
  linear_combination (norm:=skip) h1/2+h2+h3
  apply le_of_eq; field_simp; ring
def ev : List ℚ → ℝ → ℝ
 | [],_ => 0
 | a::l,x => a+x*ev l x
def pa : List ℚ → List ℚ → List ℚ
 | [],m => m
 | a::l,[] => a::l
 | a::l,b::m => (a+b)::pa l m
def ps (c : ℚ) (l : List ℚ) := l.map (c*·)
def pm : List ℚ → List ℚ → List ℚ
 | [],_ => []
 | a::l,m => pa (ps a m) (0::pm l m)
def pd : List ℚ → List ℚ
 | [] => []
 | _::l => pa l (0::pd l)
def sh (c : ℚ) : List ℚ → List ℚ
 | [] => []
 | a::l => let m := sh c l; pa (ps c m) (a::m)
lemma ev_pa (l m x) : ev (pa l m) x=ev l x+ev m x := by
  fun_induction pa l m <;> simp [ev, *]; ring
lemma ev_ps (c l x) : ev (ps c l) x=c*ev l x := by
  induction l <;> simp_all [ev,ps]; ring
lemma ev_pm (l m x) : ev (pm l m) x=ev l x*ev m x := by
  induction l <;> simp_all [ev,pm,ev_pa,ev_ps]; ring
lemma ev_sh (c l x) : ev (sh c l) x=ev l (x+c) := by
  induction l <;> simp_all [ev,sh,ev_pa,ev_ps]; /-> tail_ih✝ : ev (sh c tail✝) x = ev tail✝ (x + ↑c)  ⊢ ↑c * ev tail✝ (x + ↑c) + (↑head✝ + x * ev tail✝ (x + ↑c)) = ↑head✝ + (x + ↑c) * ev tail✝ (x + ↑c) -/ ring
lemma ev_sm (l) : Sm (ev l) := by
  induction l with
  --> ⊢ ContDiff ℝ (↑⊤) (ev [])
  | nil => exact contDiff_const
  --> a : ℚ;  h : ContDiff ℝ (↑⊤) (ev l)  ⊢ ContDiff ℝ (↑⊤) (ev (a :: l))
  | cons a l h => exact contDiff_const.add (contDiff_id.mul h)
lemma ev_d (l x) : HasDerivAt (ev l) (ev (pd l) x) x := by
  induction l with
  | nil => exact hasDerivAt_const _ _
  | cons a l h => exact (((hasDerivAt_id' x).mul h).const_add (a:ℝ)).congr_deriv (by simp [pd,ev_pa,ev])
lemma ev_mono (l : List ℚ) (h : ∀ a ∈ l, 0≤ a) (r s : ℝ) (a : 0≤ r) (b : r≤ s) : 0≤ ev l r ∧ ev l r≤ ev l s := by
  induction l with
  --> h : ∀ a ∈ [], 0 ≤ a  ⊢ 0 ≤ ev [] r ∧ ev [] r ≤ ev [] s
  | nil => simp [ev]
  | cons c l H =>
    --> c : ℚ;  H : (∀ a ∈ l, 0 ≤ a) → 0 ≤ ev l r ∧ ev l r ≤ ev l s;  h : ∀ a ∈ c :: l, 0 ≤ a
    --> ⊢ 0 ≤ ev (c :: l) r ∧ ev (c :: l) r ≤ ev (c :: l) s
    obtain ⟨i,j⟩ := H fun a m => h a (by simp [m])
    --> i : 0 ≤ ev l r;  j : ev l r ≤ ev l s
    have : (0:ℝ)≤ c := by exact_mod_cast h c (by simp)
    simp only [ev]; /-> ⊢ 0 ≤ ↑c + r * ev l r ∧ ↑c + r * ev l r ≤ ↑c + s * ev l s -/ constructor <;> nlinarith
def lo (w : ℚ) : List ℚ → ℚ
 | [] => 0
 | a::l => a+w*min 0 (lo w l)
lemma lo_le (w : ℚ) (l x) (a : 0≤ x) (b : x≤(w:ℝ)) : lo w l≤ ev l x := by
  induction l with
  | nil => simp [ev,lo]
  | cons c l H =>
    simp only [ev,lo]; push_cast
    nlinarith [min_le_left (0:ℝ) (lo w l),min_le_right (0:ℝ) (lo w l)]
def ck : ℕ → ℚ → List ℚ → Bool
 | 0,_,_ => false
 | n+1,w,l => decide (0≤ lo w l) || (ck n (w/2) l && ck n (w/2) (sh (w/2) l))
lemma ck_ok {n w l} (h : ck n w l=true) (x : ℝ) (a : 0≤ x) (b : x≤ w) : 0≤ ev l x := by
  induction n generalizing w l x with
  --> h : ck 0 w l = true
  | zero => simp [ck] at h
  | succ n H =>
    --> H : ∀ {w : ℚ} {l : List ℚ}, ck n w l = true → ∀ (x : ℝ), 0 ≤ x → x ≤ ↑w → 0 ≤ ev l x
    --> h : ck (n + 1) w l = true
    simp [ck] at h
    --> h : 0 ≤ lo w l ∨ ck n (w / 2) l = true ∧ ck n (w / 2) (sh (w / 2) l) = true
    rcases h with h|h
    --> h : 0 ≤ lo w l
    · exact le_trans (by exact_mod_cast h) (lo_le w l x a b)
    --> h : ck n (w / 2) l = true ∧ ck n (w / 2) (sh (w / 2) l) = true
    rcases le_total x (w/2) with c|c
    --> c : x ≤ ↑w / 2
    · exact H h.1 x a (by simpa)
    --> c : ↑w / 2 ≤ x
    · simpa [ev_sh] using H h.2 (x-w/2) (by linarith) (by push_cast; /-> ⊢ x - ↑w / 2 ≤ ↑w / 2 -/ linarith)
lemma cert (z m : List ℚ) (R I K : ℚ) (h : 0< R ∧ 4*R≤1 ∧ 0≤ K) (h0 : 1<(R-1/10^9)*m.headD 0)
    (hz : ∀ a ∈ 14::z, 0≤ a) (hm : ck 14 R m=true)
    (h1 : ∀ w ∈ [R,R-1/10^9], ck 14 R (pa (pa [0,0,4*K] (ps (-1) m)) (pm [w,-1] (pa (pd m) (ps (-2) (pm m (14::z))))))=true)
    (h2 : ck 14 R (pa (pa z [I-20/7,-32/5]) (pa (ps (1/2) (pd (14::z))) (ps (-1/2) (pm (14::z) (14::z)))))=true) : OneP I (K+1) := by
  obtain ⟨a,b,c⟩ : (0:ℝ)< R ∧ 4*(R:ℝ)≤1 ∧ (0:ℝ)≤ K := by exact_mod_cast h
  have e : (0:ℝ)<1/10^9 := by norm_num
  refine onep (p:=fun s => th (1/10^9) (R-s)*ev m s) a (by linarith) c (((th_sm _).comp (by fun_prop)).mul (ev_sm m)) (ev_sm (14::z)) ?_ ?_ ?_ (ev_mono _ hz) ?_ ?_
  --> ⊢ ∀ (s : ℝ), 0 < s → 0 ≤ th (1 / 10 ^ 9) (↑R - s) * ev m s
  · intro s hs
    --> s : ℝ;  hs : 0 < s
    rcases le_total s R with H|H
    --> H : s ≤ ↑R
    · exact mul_nonneg (th_nn e _) (ck_ok hm s hs.le H)
    --> H : ↑R ≤ s
    · simp only [th0 e (sub_nonpos.2 H)]; /-> ⊢ 0 ≤ 0 * ev m s -/ simp
  --> ⊢ ∀ (s : ℝ), ↑R ≤ s → th (1 / 10 ^ 9) (↑R - s) * ev m s = 0
  · intro s H; simp only [th0 e (sub_nonpos.2 H)]; /-> s : ℝ;  H : ↑R ≤ s  ⊢ 0 * ev m s = 0 -/ simp
  --> ⊢ 1 < th (1 / 10 ^ 9) (↑R - 0) * ev m 0
  · refine lt_of_lt_of_le ?_ (mul_le_mul_of_nonneg_right (th_ge e _) (ck_ok hm 0 le_rfl a.le))
    --> ⊢ 1 < (↑R - 0 - 1 / 10 ^ 9) * ev m 0
    have k : ev m 0=(m.headD 0:ℚ) := by cases m <;> simp [ev]
    have := (Rat.cast_lt (K:=ℝ)).2 h0
    --> this : ↑1 < ↑((R - 1 / 10 ^ 9) * m.headD 0)
    rw [k]; push_cast at this; /-> this : 1 < (↑R - 1 / 10 ^ 9) * ↑(m.headD 0)  ⊢ 1 < (↑R - 0 - 1 / 10 ^ 9) * ↑(m.headD 0) -/ simpa using this
  --> ⊢ ∀ (s : ℝ), 0 < s → 0 ≤ 4 * ↑K * s ^ 2 + deriv (fun s => th (1 / 10 ^ 9) (↑R - s) * ev m s) s - 2 * (th (1 / 10 ^ 9) (↑R - s) * ev m s) * ev (14 :: z) s
  · intro s hs
    --> s : ℝ;  hs : 0 < s
    have D : HasDerivAt (fun s => th (1/10^9) (R-s)*ev m s) _ s := ((th_d _ _).comp s ((hasDerivAt_id' s).const_sub (R:ℝ))).mul (ev_d m s)
    --> D : HasDerivAt (fun s => th (1 / 10 ^ 9) (↑R - s) * ev m s) (((↑R - s) / (1 / 10 ^ 9)).smoothTransition * -1 * ev m s + (th (1 / 10 ^ 9) ∘ fun x => ↑R - x) s * ev (pd m) s) s
    rw [D.deriv]; simp only [Function.comp]
    --> ⊢ 0 ≤ 4 * ↑K * s ^ 2 + (((↑R - s) / (1 / 10 ^ 9)).smoothTransition * -1 * ev m s + th (1 / 10 ^ 9) (↑R - s) * ev (pd m) s) - …
    rcases le_total s R with H|H
    swap; simp only [th0 e (sub_nonpos.2 H),st0 e (sub_nonpos.2 H)]; simp; /-> H : ↑R ≤ s  ⊢ 0 ≤ 4 * ↑K * s ^ 2 -/ positivity
    --> H : s ≤ ↑R
    generalize 14::z=y at *
    --> y : List ℚ;  hz : ∀ a ∈ y, 0 ≤ a
    --> h1 : ∀ w ∈ [R, R - 1 / 10 ^ 9], ck 14 R (pa (pa [0, 0, 4 * K] (ps (-1) m)) (pm [w, -1] (pa (pd m) (ps (-2) (pm m y))))) = true
    --> h2 : ck 14 R (pa (pa z [I - 20 / 7, -32 / 5]) (pa (ps (1 / 2) (pd y)) (ps (-1 / 2) (pm y y)))) = true
    --> ⊢ 0 ≤ … - … * ev y s
    have i := ck_ok (h1 R (by simp)) s hs.le H
    --> i : 0 ≤ ev (pa (pa [0, 0, 4 * K] (ps (-1) m)) (pm [R, -1] (pa (pd m) (ps (-2) (pm m y))))) s
    have j := ck_ok (h1 (R-1/10^9) (by simp)) s hs.le H
    --> j : 0 ≤ ev (pa (pa [0, 0, 4 * K] (ps (-1) m)) (pm [R - 1 / 10 ^ 9, -1] (pa (pd m) (ps (-2) (pm m y))))) s
    simp only [ev_pa,ev_ps,ev_pm,ev] at i j; push_cast at i j
    --> i : 0 ≤ 0 + s * (0 + s * (4 * ↑K + s * 0)) + -1 * ev m s + (↑R + s * (-1 + s * 0)) * (ev (pd m) s + -2 * (ev m s * ev y s))
    --> j : 0 ≤ 0 + s * (0 + s * (4 * ↑K + s * 0)) + -1 * ev m s + (↑R - 1 / 10 ^ 9 + s * (-1 + s * 0)) * (ev (pd m) s + -2 * (ev m s * ev y s))
    have k := mul_le_mul_of_nonneg_right (Real.smoothTransition.le_one ((R-s)/(1/10^9))) (ck_ok hm s hs.le H)
    --> k : ((↑R - s) / (1 / 10 ^ 9)).smoothTransition * ev m s ≤ 1 * ev m s
    rcases le_total 0 (ev (pd m) s-2*ev m s*ev y s) with q|q
    --> q : 0 ≤ ev (pd m) s - 2 * ev m s * ev y s
    · linarith [mul_le_mul_of_nonneg_right (th_ge e (R-s)) q]
    --> q : ev (pd m) s - 2 * ev m s * ev y s ≤ 0
    · linarith [mul_le_mul_of_nonpos_right (th_le e le_rfl (sub_nonneg.2 H)) q]
  --> ⊢ ∀ (r : ℝ), 0 < r → r ≤ ↑R → 0 ≤ deriv (ev (14 :: z)) r / 2 + (ev (14 :: z) r - 14) / r - ev (14 :: z) r ^ 2 / 2 + ↑I - 20 / 7 - 32 / 5 * r
  · intro r hr H
    --> r : ℝ;  hr : 0 < r;  H : r ≤ ↑R
    have i := ck_ok h2 r hr.le H
    --> i : 0 ≤ ev (pa (pa z [I - 20 / 7, -32 / 5]) (pa (ps (1 / 2) (pd (14 :: z))) (ps (-1 / 2) (pm (14 :: z) (14 :: z))))) r
    have : (ev (14::z) r-14)/r=ev z r := by simp [ev,hr.ne']
    rw [this,(ev_d _ _).deriv]
    --> ⊢ 0 ≤ ev (pd (14 :: z)) r / 2 + ev z r - ev (14 :: z) r ^ 2 / 2 + ↑I - 20 / 7 - 32 / 5 * r
    generalize 14::z=y at *
    --> y : List ℚ;  hz : ∀ a ∈ y, 0 ≤ a
    --> h1 : ∀ w ∈ [R, R - 1 / 10 ^ 9], ck 14 R (pa (pa [0, 0, 4 * K] (ps (-1) m)) (pm [w, -1] (pa (pd m) (ps (-2) (pm m y))))) = true
    --> h2 : ck 14 R (pa (pa z [I - 20 / 7, -32 / 5]) (pa (ps (1 / 2) (pd y)) (ps (-1 / 2) (pm y y)))) = true
    --> i : 0 ≤ ev (pa (pa z [I - 20 / 7, -32 / 5]) (pa (ps (1 / 2) (pd y)) (ps (-1 / 2) (pm y y)))) r
    --> this : (ev y r - 14) / r = ev z r
    --> ⊢ 0 ≤ ev (pd y) r / 2 + ev z r - ev y r ^ 2 / 2 + ↑I - 20 / 7 - 32 / 5 * r
    simp only [ev_pa,ev_ps,ev_pm,ev] at i; push_cast at i; /-> i : 0 ≤ ev z r + (↑I - 20 / 7 + r * (-32 / 5 + r * 0)) + (1 / 2 * ev (pd y) r + -1 / 2 * (ev y r * ev y r)) -/ linarith
abbrev T := S×S×S
instance : (volume : Measure (S×S)).IsAddHaarMeasure := Measure.prod.instIsAddHaarMeasure _ _
instance : (volume : Measure T).IsAddHaarMeasure := Measure.prod.instIsAddHaarMeasure _ _
def L2 : Fin 3⊕Fin 3 → S×S := Sum.elim (fun i => (ee i,0)) fun i => (0,ee i)
def La (i : Fin 3) : T := (ee i,0)
def Lz (i : Fin 3⊕Fin 3) : T := (0,L2 i)
def L3 := Sum.elim La Lz
def V2 (E : ℝ) (z : S×S) := v1 z.1+v1 z.2+‖z.1-z.2‖⁻¹+E
def V3 (E : ℝ) (p : T) := v1 p.1+V2 E p.2+(‖p.1-p.2.1‖⁻¹+‖p.1-p.2.2‖⁻¹)
def s12 (p : T) : T := (p.2.1,p.1,p.2.2)
def s23 (p : T) : T := (p.1,p.2.2,p.2.1)
def s13 (p : T) : T := s12 (s23 (s12 p))
structure Sy (s : T → T) : Prop where
  sm : Sm s
  inv : ∀ x, s (s x)=x
  m : MeasurePreserving s
  v : ∀ E x, V3 E (s x)=V3 E x
  k : ∀ (f h : T → ℝ) x, ∑ i, d (L3 i) (fun x => f (s x)) x*d (L3 i) (fun x => h (s x)) x=∑ i, d (L3 i) f (s x)*d (L3 i) h (s x)
def Sy.h {s} (h : Sy s) : T ≃ₜ T := ⟨⟨s,s,h.inv,h.inv⟩,h.sm.continuous,h.sm.continuous⟩
lemma Sy.i {s} (h : Sy s) (f : T → ℝ) : ∫ x, f (s x)=∫ x, f x := h.m.integral_comp h.h.measurableEmbedding f
lemma Sy.t {s} (h : Sy s) {f} (hf : Te f) : Te (fun x => f (s x)) := ⟨hf.s.comp h.sm,hf.c.comp_homeomorph h.h⟩
lemma Sy.b {s} (h : Sy s) (V f g) : B L3 (fun x => V (s x)) (fun x => f (s x)) (fun x => g (s x))=B L3 V f g := by
  unfold B; rw [← h.i (bf L3 V f g)]; /-> ⊢ ∫ (x : T), bf L3 (fun x => V (s x)) (fun x => f (s x)) (fun x => g (s x)) x = ∫ (x : T), bf L3 V f g (s x) -/ simp only [bf,h.k]
lemma y12 : Sy s12 := by
  refine ⟨by unfold s12; fun_prop,fun _ => rfl,?_,?_,?_⟩
  --> ⊢ MeasurePreserving s12 volume volume
  · have a := measurePreserving_prodAssoc (volume : Measure S) (volume : Measure S) (volume : Measure S)
    --> a : MeasurePreserving (⇑MeasurableEquiv.prodAssoc) ((volume.prod volume).prod volume) (volume.prod (volume.prod volume))
    exact (a.comp (Measure.measurePreserving_swap.prod (.id _))).comp a.symm
  --> ⊢ ∀ (E : ℝ) (x : T), V3 E (s12 x) = V3 E x
  · intro E x; simp only [V3,V2,s12,norm_sub_rev x.2.1 x.1]; /-> E : ℝ;  x : T  ⊢ v1 x.2.1 + (v1 x.1 + v1 x.2.2 + ‖x.1 - x.2.2‖⁻¹ + E) + (‖x.1 - x.2.1‖⁻¹ + ‖x.2.1 - x.2.2‖⁻¹) = v1 x.1 + (v1 x.2.1 + v1 x.2.2 + ‖x.2.1 - x.2.2‖⁻¹ + E) + (‖x.1 - x.2.1‖⁻¹ + ‖x.1 - x.2.2‖⁻¹) -/ ring
  --> ⊢ ∀ (f h : T → ℝ) (x : T), ∑ i, d (L3 i) (fun x => f (s12 x)) x * d (L3 i) (fun x => h (s12 x)) x = ∑ i, d (L3 i) f (s12 x) * d (L3 i) h (s12 x)
  · rintro f h ⟨a,b,c⟩; simp [L3,La,Lz,L2,d,s12]; /-> f h : T → ℝ;  a b c : S  ⊢ (long) -/ ring
lemma y23 : Sy s23 := by
  refine ⟨by unfold s23; fun_prop,fun _ => rfl,(MeasurePreserving.id volume).prod Measure.measurePreserving_swap,?_,?_⟩
  --> ⊢ ∀ (E : ℝ) (x : T), V3 E (s23 x) = V3 E x
  · intro E x; simp only [V3,V2,s23,norm_sub_rev x.2.1 x.2.2]; /-> E : ℝ;  x : T  ⊢ v1 x.1 + (v1 x.2.2 + v1 x.2.1 + ‖x.2.2 - x.2.1‖⁻¹ + E) + (‖x.1 - x.2.2‖⁻¹ + ‖x.1 - x.2.1‖⁻¹) = v1 x.1 + (v1 x.2.1 + v1 x.2.2 + ‖x.2.2 - x.2.1‖⁻¹ + E) + (‖x.1 - x.2.1‖⁻¹ + ‖x.1 - x.2.2‖⁻¹) -/ ring
  --> ⊢ ∀ (f h : T → ℝ) (x : T), ∑ i, d (L3 i) (fun x => f (s23 x)) x * d (L3 i) (fun x => h (s23 x)) x = ∑ i, d (L3 i) f (s23 x) * d (L3 i) h (s23 x)
  · rintro f h ⟨a,b,c⟩; simp [L3,La,Lz,L2,d,s23]; /-> f h : T → ℝ;  a b c : S  ⊢ ∑ x, deriv (fun t => f (a, c, b + t • ee x)) 0 * deriv (fun t => h (a, c, b + t • ee x)) 0 + ∑ x, deriv (fun t => f (a, c + t • ee x, b)) 0 * deriv (fun t => h (a, c + t • ee x, b)) 0 = ∑ x, deriv (fun t => f (a, c + t • ee x, b)) 0 * deriv (fun t => h (a, c + t • ee x, b)) 0 + ∑ x, deriv (fun t => f (a, c, b + t • ee x)) 0 * deriv (fun t => h (a, c, b + t • ee x)) 0 -/ ring
lemma y13 : Sy s13 := ⟨y12.sm.comp (y23.sm.comp y12.sm),fun _ => rfl,y12.m.comp (y23.m.comp y12.m),by simp [s13,y12.v,y23.v],
  fun f h x => (y12.k (fun x => f (s12 (s23 x))) (fun x => h (s12 (s23 x))) x).trans ((y23.k (fun x => f (s12 x)) (fun x => h (s12 x)) _).trans (y12.k f h _))⟩
lemma Te.sa {f : T → ℝ} (h : Te f) (z) : Te fun a => f (a,z) :=
  ⟨h.s.comp (by fun_prop),.intro (h.c.image continuous_fst) fun a n => image_eq_zero_of_notMem_tsupport fun m => n ⟨_,m,rfl⟩⟩
lemma Te.sz {f : T → ℝ} (h : Te f) (a) : Te fun z => f (a,z) :=
  ⟨h.s.comp (by fun_prop),.intro (h.c.image continuous_snd) fun a n => image_eq_zero_of_notMem_tsupport fun m => n ⟨_,m,rfl⟩⟩
lemma HI.fa {f : T → ℝ} {c} (h : HI f c) : c=∫ z, ∫ a, f (a,z) := h.e.symm.trans (integral_prod_symm f h.i)
lemma HI.fz {f : T → ℝ} {c} (h : HI f c) : c=∫ a, ∫ z, f (a,z) := h.e.symm.trans (integral_prod f h.i)
lemma bfa (V f h a z) : bf La V f h (a,z)=bf ee (fun a => V (a,z)) (fun a => f (a,z)) (fun a => h (a,z)) a := by simp [bf,d,La]
lemma bfz (V f h a z) : bf Lz V f h (a,z)=bf L2 (fun z => V (a,z)) (fun z => f (a,z)) (fun z => h (a,z)) z := by simp [bf,d,Lz]
lemma ksp (f h : T → ℝ) (x) : ∑ i, d (L3 i) f x*d (L3 i) h x=∑ i, d (La i) f x*d (La i) h x+∑ i, d (Lz i) f x*d (Lz i) h x := Fintype.sum_sum_type _
lemma knn {ι} [Fintype ι] (L : ι → T) (f x) : 0≤∑ i, d (L i) f x*d (L i) f x := Finset.sum_nonneg fun _ _ => mul_self_nonneg _
lemma lic {c : S×S → S} (h : Continuous c) : LI fun p : T => ‖p.1-c p.2‖⁻¹ := by
  have l : LI fun p : T => ‖p.1‖⁻¹ := by
    refine locallyIntegrable_iff.2 fun k hk => IntegrableOn.mono_set ?_ (subset_fst_image_prod_snd_image)
    --> k : Set T;  hk : IsCompact k
    --> ⊢ IntegrableOn (fun p => ‖p.1‖⁻¹) ((Prod.fst '' k) ×ˢ (Prod.snd '' k)) volume
    have := (li0.integrableOn_isCompact (hk.image continuous_fst)).mul_prod ((li_c (E:=S×S) 1).integrableOn_isCompact (hk.image continuous_snd))
    --> this : Integrable (fun z => ‖z.1‖⁻¹ * 1) ((volume.restrict (Prod.fst '' k)).prod (volume.restrict (Prod.snd '' k)))
    simp only [mul_one,Measure.prod_restrict] at this; /-> this : Integrable (fun z => ‖z.1‖⁻¹) ((volume.prod volume).restrict ((Prod.fst '' k) ×ˢ (Prod.snd '' k))) -/ exact this
  let s : T ≃ₜ T := ⟨⟨fun p => (p.1-c p.2,p.2),fun p => (p.1+c p.2,p.2),fun p => by simp,fun p => by simp⟩,by dsimp; fun_prop,by dsimp; /-> ⊢ Continuous fun p => (p.1 + c p.2, p.2) -/ fun_prop⟩
  have m := (MeasurePreserving.id (volume : Measure (S×S))).skew_product (g:=fun z (a : S) => a-c z) (μc:=volume) (μd:=volume) (continuous_snd.sub (h.comp continuous_fst)).measurable (.of_forall fun z => (measurePreserving_sub_right _ _).map_eq)
  --> m : MeasurePreserving (fun p => (id p.1, p.2 - c p.1)) (volume.prod volume) (volume.prod volume)
  exact li_comp s ((Measure.measurePreserving_swap.comp m).comp Measure.measurePreserving_swap) l
lemma hyd3 {c : S×S → S} (h : Continuous c) {f} (hf : Te f) (t : ℝ) : ∃ b≥0, HI (bf La (fun p => t^2/2-t*‖p.1-c p.2‖⁻¹) f f) b := by
  have := hB La (li_sub (li_c (t^2/2)) (li_mul t (lic h))) hf hf
  --> this : HI (bf La (fun x => t ^ 2 / 2 - t * ‖x.1 - c x.2‖⁻¹) f f) (B La (fun x => t ^ 2 / 2 - t * ‖x.1 - c x.2‖⁻¹) f f)
  refine ⟨_,?_,this⟩
  --> ⊢ B La (fun x => t ^ 2 / 2 - t * ‖x.1 - c x.2‖⁻¹) f f ≥ 0
  rw [this.fa]; simp only [bfa]; /-> ⊢ ∫ (z : S × S) (a : S), bf ee (fun a => t ^ 2 / 2 - t * ‖a - c z‖⁻¹) (fun a => f (a, z)) (fun a => f (a, z)) a ≥ 0 -/ exact integral_nonneg fun z => hyd (hf.sa z) t _
def FB (V : T → ℝ) := LI V ∧ ∀ t : ℝ, ∃ C : ℝ, ∀ f, Te f → 0≤ B L3 (fun x => C-t*V x) f f
lemma FB.h {V} (h : FB V) (C t : ℝ) {f} (hf : Te f) : HI (bf L3 (fun x => C-t*V x) f f) (B L3 (fun x => C-t*V x) f f) := hB L3 (li_sub (li_c _) (li_mul t h.1)) hf hf
lemma fbc {c : S×S → S} (h : Continuous c) : FB fun p : T => ‖p.1-c p.2‖⁻¹ := by
  refine ⟨lic h,fun t => ⟨t^2/2,fun f hf => ?_⟩⟩
  --> t : ℝ;  f : T → ℝ;  hf : Te f  ⊢ 0 ≤ B L3 (fun x => t ^ 2 / 2 - t * (fun p => ‖p.1 - c p.2‖⁻¹) x) f f
  obtain ⟨b,p,q⟩ := hyd3 h hf t
  --> b : ℝ;  p : b ≥ 0;  q : HI (bf La (fun p => t ^ 2 / 2 - t * ‖p.1 - c p.2‖⁻¹) f f) b
  refine le_trans p (q.le (hB L3 (li_sub (li_c _) (li_mul t (lic h))) hf hf) fun x => ?_)
  --> x : T  ⊢ bf La (fun p => t ^ 2 / 2 - t * ‖p.1 - c p.2‖⁻¹) f f x ≤ bf L3 … f f x
  simp only [bf,ksp]; /-> ⊢ (∑ i, d (La i) f x * d (La i) f x) / 2 + (t ^ 2 / 2 - t * ‖x.1 - c x.2‖⁻¹) * (f x * f x) ≤ (∑ i, d (La i) f x * d (La i) f x + ∑ i, d (Lz i) f x * d (Lz i) f x) / 2 + (t ^ 2 / 2 - t * ‖x.1 - c x.2‖⁻¹) * (f x * f x) -/ linarith [knn Lz f x]
lemma FB.add {V W} (a : FB V) (b : FB W) : FB fun x => V x+W x := by
  refine ⟨li_add a.1 b.1,fun t => ?_⟩
  --> t : ℝ  ⊢ ∃ C, ∀ (f : T → ℝ), Te f → 0 ≤ B L3 (fun x => C - t * (fun x => V x + W x) x) f f
  obtain ⟨C,c⟩ := a.2 (2*t)
  --> C : ℝ;  c : ∀ (f : T → ℝ), Te f → 0 ≤ B L3 (fun x => C - 2 * t * V x) f f
  obtain ⟨D,e⟩ := b.2 (2*t)
  --> D : ℝ;  e : ∀ (f : T → ℝ), Te f → 0 ≤ B L3 (fun x => D - 2 * t * W x) f f
  refine ⟨(C+D)/2,fun f hf => ?_⟩
  --> f : T → ℝ;  hf : Te f  ⊢ 0 ≤ B L3 (fun x => (C + D) / 2 - t * (fun x => V x + W x) x) f f
  have := ((a.h C (2*t) hf).add (b.h D (2*t) hf)).eq ((hB L3 (li_sub (li_c ((C+D)/2)) (li_mul t (li_add a.1 b.1))) hf hf).mul 2) fun x => by simp only [bf]; /-> x : T  ⊢ (∑ i, d (L3 i) f x * d (L3 i) f x) / 2 + (C - 2 * t * V x) * (f x * f x) + ((∑ i, d (L3 i) f x * d (L3 i) f x) / 2 + (D - 2 * t * W x) * (f x * f x)) = 2 * ((∑ i, d (L3 i) f x * d (L3 i) f x) / 2 + ((C + D) / 2 - t * (V x + W x)) * (f x * f x)) -/ ring
  --> this : B L3 (fun x => C - 2 * t * V x) f f + B L3 (fun x => D - 2 * t * W x) f f = 2 * B L3 (fun x => (C + D) / 2 - t * (V x + W x)) f f
  linarith [c f hf,e f hf]
lemma FB.mul {V} (a : FB V) (c : ℝ) : FB fun x => c*V x := ⟨li_mul c a.1,fun t => by simpa only [mul_assoc] using a.2 (t*c)⟩
lemma fbk (c : ℝ) : FB fun _ => c := ⟨li_c c,fun t => ⟨t*c,fun f _ => integral_nonneg fun x => by simp only [bf,Pi.zero_apply]; /-> ⊢ 0 ≤ (∑ i, d (L3 i) f x * d (L3 i) f x) / 2 + (t * c - t * c) * (f x * f x) -/ linarith [knn L3 f x]⟩⟩
lemma FB.sy {V s} (a : FB V) (h : Sy s) : FB fun x => V (s x) := ⟨li_comp h.h h.m a.1,fun t => (a.2 t).imp fun C c f hf => by
  --> ⊢ 0 ≤ B L3 (fun x => C - t * (fun x => V (s x)) x) f f
  rw [← h.b]; /-> ⊢ 0 ≤ B L3 (fun x => C - t * (fun x => V (s x)) (s x)) (fun x => f (s x)) fun x => f (s x) -/ simpa only [h.inv] using c _ (h.t hf)⟩
lemma fb1 : FB fun p => v1 p.1 := by
  simpa only [v1,sub_zero] using ((fbc (continuous_const (y:=0))).mul (-14)).add ((fbc (continuous_const (y:=cB))).mul (-2))
lemma fb2 (E) : FB fun p => V2 E p.2 := (((fb1.sy y12).add (fb1.sy y13)).add ((fbc continuous_snd).sy y12)).add (fbk E)
lemma fb3 (E) : FB (V3 E) := (fb1.add (fb2 E)).add ((fbc continuous_fst).add (fbc continuous_snd))
lemma Te.ten {u : S → ℝ} {k : S×S → ℝ} (a : Te u) (b : Te k) : Te fun p : T => u p.1*k p.2 := by
  refine ⟨(a.s.comp contDiff_fst).mul (b.s.comp contDiff_snd),.intro (IsCompact.prod a.c b.c) fun p n => ?_⟩
  --> p : T;  n : p ∉ tsupport u ×ˢ tsupport k  ⊢ u p.1 * k p.2 = 0
  by_contra h; /-> h : ¬u p.1 * k p.2 = 0  ⊢ False -/ exact n ⟨subset_tsupport _ (left_ne_zero_of_mul h),subset_tsupport _ (right_ne_zero_of_mul h)⟩
lemma HI.ten {u : S → ℝ} {k : S×S → ℝ} {a b} (p : HI u a) (q : HI k b) : HI (fun p : T => u p.1*k p.2) (a*b) :=
  ⟨p.i.mul_prod q.i,(integral_prod_mul u k).trans (by rw [p.e,q.e])⟩
lemma addel {u : S → ℝ} {k : S×S → ℝ} (hu : Te u) (hk : Te k) (E I t b c : ℝ) (ht : 0< t) (hb : (t+2)*b≤14*t) (hc : (t+2)*c=t^2+t*I)
    (n : B ee (fun x => c-b*‖x‖⁻¹) u u<0) (P : 0≤ B L3 (V3 E) (fun p => u p.1*k p.2) (fun p => u p.1*k p.2)) : 0≤ B L2 (fun z => V2 E z-I) k k := by
  by_contra! N
  --> N : B L2 (fun z => V2 E z - I) k k < 0  ⊢ False
  have ik : HI (bf L2 (fun z => V2 E z-I) k k) (B L2 (fun z => V2 E z-I) k k) := hi (.of_integral_ne_zero N.ne)
  have hf := hu.ten hk
  --> hf : Te fun p => u p.1 * k p.2
  obtain ⟨b1,p1,q1⟩ := hyd3 continuous_fst hf t
  --> b1 : ℝ;  p1 : b1 ≥ 0
  --> q1 : HI (bf La (fun p => t ^ 2 / 2 - t * ‖p.1 - p.2.1‖⁻¹) (fun p => u p.1 * k p.2) fun p => u p.1 * k p.2) b1
  obtain ⟨b2,p2,q2⟩ := hyd3 continuous_snd hf t
  --> b2 : ℝ;  p2 : b2 ≥ 0
  --> q2 : HI (bf La (fun p => t ^ 2 / 2 - t * ‖p.1 - p.2.2‖⁻¹) (fun p => u p.1 * k p.2) fun p => u p.1 * k p.2) b2
  have := ((((hB L3 (fb3 E).1 hf hf).mul t).add q1).add q2).le ((((hB ee (li_sub (li_c c) (li_mul b li0)) hu hu).ten (hi hk.sq.i)).mul (t+2)).add (((hi hu.sq.i).ten ik).mul t)) ?_
  --> this : (t * B L3 (V3 E) (fun p => u p.1 * k p.2) fun p => u p.1 * k p.2) + b1 + b2 ≤ (t + 2) * (B ee (fun x => c - b * ‖x‖⁻¹) u u * ∫ (x : S × S), k x ^ 2) + t * ((∫ (x : S), u x ^ 2) * B L2 (fun z => V2 E z - I) k k)
  · obtain ⟨x,hx⟩ : ∃ x, u x≠0 := by by_contra! z; /-> z : ∀ (x : S), u x = 0  ⊢ False -/ simp [B,bf,d,z] at n
    have up : 0<∫ x, u x^2 := hu.sq.s.continuous.integral_pos_of_hasCompactSupport_nonneg_nonzero hu.sq.c (fun _ => sq_nonneg _) (pow_ne_zero 2 hx)
    have h1 := mul_neg_of_pos_of_neg (mul_pos ht up) N
    --> h1 : (t * ∫ (x : S), u x ^ 2) * B L2 (fun z => V2 E z - I) k k < 0
    have h2 := mul_le_mul_of_nonneg_left n.le (show 0≤(t+2)*∫ x, k x^2 by positivity)
    --> h2 : ((t + 2) * ∫ (x : S × S), k x ^ 2) * B ee (fun x => c - b * ‖x‖⁻¹) u u ≤ ((t + 2) * ∫ (x : S × S), k x ^ 2) * 0
    linarith [mul_nonneg ht.le P]
  --> ⊢ ∀ (x : T), t * bf L3 (V3 E) (fun p => u p.1 * k p.2) (fun p => u p.1 * k p.2) x + bf La (fun p => t ^ 2 / 2 - t * ‖p.1 - p.2.1‖⁻¹) (fun p => u p.1 * k p.2) (fun p => u p.1 * k p.2) x + bf La (fun p => t ^ 2 / 2 - t * ‖p.1 - p.2.2‖⁻¹) (fun p => u p.1 * k p.2) (fun p => u p.1 * k p.2) x ≤ (t + 2) * (bf ee (fun x => c - b * ‖x‖⁻¹) u u x.1 * k x.2 ^ 2) + t * (u x.1 ^ 2 * bf L2 (fun z => V2 E z - I) k k x.2)
  rintro ⟨a,z⟩
  --> a : S;  z : S × S
  --> ⊢ t * bf L3 (V3 E) (fun p => u p.1 * k p.2) (fun p => u p.1 * k p.2) (a, z) + bf La … (fun p => u p.1 * k p.2) (fun p => u p.1 * k p.2) (a, z) + bf La … (fun p => u p.1 * k p.2) (fun p => u p.1 * k p.2) (a, z) ≤ (t + 2) * (bf ee (fun x => c - b * ‖x‖⁻¹) u u (a, z).1 * k (a, z).2 ^ 2) + t * (u (a, z).1 ^ 2 * bf L2 (fun z => V2 E z - I) k k (a, z).2)
  have d1 (i) : d (La i) (fun p : T => u p.1*k p.2) (a,z)=d (ee i) u a*k z := by simp [d,La]
  have d2 (i) : d (Lz i) (fun p : T => u p.1*k p.2) (a,z)=u a*d (L2 i) k z := by simp [d,Lz]
  simp only [bf,ksp,d1,d2,V3,v1]
  simp only [Fintype.sum_sum_type,Fin.sum_univ_three]
  have h1 := mul_le_mul_of_nonneg_left hb (show 0≤‖a‖⁻¹*(u a*k z)^2 by positivity)
  --> h1 : ‖a‖⁻¹ * (u a * k z) ^ 2 * ((t + 2) * b) ≤ ‖a‖⁻¹ * (u a * k z) ^ 2 * (14 * t)  ⊢ (long)
  have h2 : 0≤2*t*‖a-cB‖⁻¹*(u a*k z)^2 := by positivity
  linear_combination h1+h2-(u a*k z)^2*hc
def An (f : T → ℝ) := ∀ x, f (s12 x)= -f x
def Po (E : ℝ) := ∀ f, Te f → An f → 0≤ B L3 (V3 E) f f
lemma ionD {E} (P : Po E) {k : S×S → ℝ} (hk : Te k) (an : ∀ a b, k (a,b)= -k (b,a)) : 0≤ B L2 (fun z => V2 E z-7199/100) k k := by
  obtain ⟨u,hu,n⟩ := trial 12 12 ((144+12*71.99)/14) (by norm_num) (by norm_num)
  --> u : S → ℝ;  hu : Te u;  n : B ee (fun x => (144 + 12 * 71.99) / 14 - 12 * ‖x‖⁻¹) u u < 0
  refine addel hu hk E _ 12 _ _ (by norm_num) (by norm_num) (by norm_num) n ?_
  --> ⊢ 0 ≤ B L3 (V3 E) (fun p => u p.1 * k p.2) fun p => u p.1 * k p.2
  rw [← y13.b]; simp only [y13.v]
  --> ⊢ 0 ≤ B L3 (fun x => V3 E x) (fun x => u (s13 x).1 * k (s13 x).2) fun x => u (s13 x).1 * k (s13 x).2
  refine P _ (y13.t (hu.ten hk)) fun x => ?_
  --> x : T  ⊢ u (s13 (s12 x)).1 * k (s13 (s12 x)).2 = -(u (s13 x).1 * k (s13 x).2)
  simp only [s13,s12,s23]; rw [an]; /-> ⊢ u x.2.2 * -k (x.2.1, x.1) = -(u x.2.2 * k (x.2.1, x.1)) -/ ring
lemma ionU {E} (P : Po E) {k : S×S → ℝ} (hk : Te k) : 0≤ B L2 (fun z => V2 E z-(-1/100)) k k := by
  obtain ⟨u,hu,n⟩ := trial 0.001 0 (-0.000009/2.001) (by norm_num) (by norm_num)
  --> u : S → ℝ;  hu : Te u;  n : B ee (fun x => -9e-6 / 2.001 - 0 * ‖x‖⁻¹) u u < 0
  obtain ⟨c,hc⟩ := (ne_univ_iff_exists_notMem _).1 ((IsCompact.prod hu.c hk.c).image (f:=fun p : T => p.1-p.2.1) (by fun_prop)).ne_univ
  --> c : S;  hc : c ∉ (fun p => p.1 - p.2.1) '' tsupport u ×ˢ tsupport k
  refine addel (hu.tr c) hk E _ 0.001 0 (-0.000009/2.001) (by norm_num) (by norm_num) (by norm_num) (by rw [← B_tr _ _ c] at n; simpa using n) ?_
  --> ⊢ 0 ≤ B L3 (V3 E) (fun p => u (p.1 + c) * k p.2) fun p => u (p.1 + c) * k p.2
  let f (p : T) := u (p.1+c)*k p.2
  have hf : Te f := (hu.tr c).ten hk
  have h := P _ (hf.sub (y12.t hf)) fun x => by simp [y12.inv]
  --> h : 0 ≤ B L3 (V3 E) (fun x => f x - f (s12 x)) fun x => f x - f (s12 x)
  rw [B_sub L3 (fb3 E).1 hf (y12.t hf)] at h
  --> h : 0 ≤ (B L3 (V3 E) f f + B L3 (V3 E) (fun x => f (s12 x)) fun x => f (s12 x)) + -2 * B L3 (V3 E) (fun x => f (s12 x)) f
  have e := y12.b (V3 E) f f
  --> e : (B L3 (fun x => V3 E (s12 x)) (fun x => f (s12 x)) fun x => f (s12 x)) = B L3 (V3 E) f f
  simp only [y12.v] at e
  --> e : (B L3 (fun x => V3 E x) (fun x => f (s12 x)) fun x => f (s12 x)) = B L3 (V3 E) f f
  have su : tsupport f ⊆ {p : T | p.1+c ∈ tsupport u ∧ p.2 ∈ tsupport k} := closure_minimal
    (fun p h => ⟨subset_tsupport u (left_ne_zero_of_mul h),subset_tsupport k (right_ne_zero_of_mul h)⟩)
    (((isClosed_tsupport u).preimage (continuous_fst.add continuous_const)).inter ((isClosed_tsupport k).preimage continuous_snd))
  have z (x) : bf L3 (V3 E) (fun x => f (s12 x)) f x=0 := by
    by_cases m : x ∈ tsupport f
    swap; simp [bf,d_zero hf.s m,image_eq_zero_of_notMem_tsupport m]
    --> m : x ∈ tsupport f
    have m' : s12 x ∉ tsupport f := fun m' => hc ⟨(x.1+c,(s12 x).2),⟨(su m).1,(su m').2⟩,by simp [s12]⟩
    have := y12.k f (fun x => f (s12 x)) x
    --> this : ∑ i, d (L3 i) (fun x => f (s12 x)) x * d (L3 i) (fun x => f (s12 (s12 x))) x = ∑ i, d (L3 i) f (s12 x) * d (L3 i) (fun x => f (s12 x)) (s12 x)
    simp only [y12.inv] at this
    --> this : ∑ x_1, d (L3 x_1) (fun x => f (s12 x)) x * d (L3 x_1) (fun x => f x) x = …
    rw [bf,this]; /-> ⊢ (∑ i, d (L3 i) f (s12 x) * d (L3 i) (fun x => f (s12 x)) (s12 x)) / 2 + V3 E x * (f (s12 x) * f x) = 0 -/ simp [d_zero hf.s m',image_eq_zero_of_notMem_tsupport m']
  have : B L3 (V3 E) (fun x => f (s12 x)) f=0 := by simp [B,z]
  change 0≤ B L3 (V3 E) f f
  linarith
lemma key {E I K a g f} (ha : 0< a) (o : One1 I K a g) (hf : Te f) (H : ∀ a, 0≤ B L2 (fun z => V2 E z-I) (fun z => f (a,z)) (fun z => f (a,z))) :
    Real.pi*(∫ p : T, spike a ‖p.1‖*f p^2)≤ K*(∫ p, f p^2)+B L3 (V3 E) (fun p => g p.1*f p) f := by
  have gf : Te fun p : T => g p.1*f p := hf.mul (o.1.comp contDiff_fst)
  have A := hB La (li_add fb1.1 (li_c I)) gf hf
  --> A : HI (bf La (fun x => v1 x.1 + I) (fun p => g p.1 * f p) f) (B La (fun x => v1 x.1 + I) (fun p => g p.1 * f p) f)
  have Z := hB Lz (li_sub (fb2 E).1 (li_c I)) gf hf
  --> Z : HI (bf Lz (fun x => V2 E x.2 - I) (fun p => g p.1 * f p) f) (B Lz (fun x => V2 E x.2 - I) (fun p => g p.1 * f p) f)
  have h1 := (A.add Z).le (hB L3 (fb3 E).1 gf hf) fun x => by
    --> x : T
    --> ⊢ bf La (fun x => v1 x.1 + I) (fun p => g p.1 * f p) f x + bf Lz (fun x => V2 E x.2 - I) (fun p => g p.1 * f p) f x ≤ bf L3 (V3 E) (fun p => g p.1 * f p) f x
    have := o.2.1 x.1
    --> this : 0 ≤ g x.1
    have : 0≤(‖x.1-x.2.1‖⁻¹+‖x.1-x.2.2‖⁻¹)*g x.1*f x^2 := by positivity
    simp only [bf,ksp,V3]; /-> ⊢ (∑ i, d (La i) (fun p => g p.1 * f p) x * d (La i) f x) / 2 + (v1 x.1 + I) * (g x.1 * f x * f x) + ((∑ i, d (Lz i) (fun p => g p.1 * f p) x * d (Lz i) f x) / 2 + (V2 E x.2 - I) * (g x.1 * f x * f x)) ≤ (∑ i, d (La i) (fun p => g p.1 * f p) x * d (La i) f x + ∑ i, d (Lz i) (fun p => g p.1 * f p) x * d (Lz i) f x) / 2 + (v1 x.1 + V2 E x.2 + (‖x.1 - x.2.1‖⁻¹ + ‖x.1 - x.2.2‖⁻¹)) * (g x.1 * f x * f x) -/ linarith
  --> h1 : B La (fun x => v1 x.1 + I) (fun p => g p.1 * f p) f + B Lz (fun x => V2 E x.2 - I) (fun p => g p.1 * f p) f ≤ B L3 (V3 E) (fun p => g p.1 * f p) f
  have h2 := le_of_le_of_eq (integral_nonneg fun a => by
    --> ha : 0 < a✝;  o : One1 I K a✝ g;  a : S
    --> ⊢ 0 a ≤ ∫ (z : S × S), bf Lz (fun x => V2 E x.2 - I) (fun p => g p.1 * f p) f (a, z)
    simp only [bfz,bf_cm,integral_const_mul]; exact mul_nonneg (o.2.1 a) (H a)) Z.fz.symm
  --> h2 : 0 ≤ B Lz (fun x => V2 E x.2 - I) (fun p => g p.1 * f p) f
  have X := (((hi hf.sq.i).mul K).add A).add ((hi (hf.sq.iv ((spc ha).comp continuous_fst).locallyIntegrable)).mul (-Real.pi))
  --> X : HI (fun x => K * f x ^ 2 + bf La (fun x => v1 x.1 + I) (fun p => g p.1 * f p) f x + -Real.pi * (((fun x => spike a ‖x‖) ∘ Prod.fst) x * f x ^ 2)) ((K * ∫ (x : S × S × S), f x ^ 2) + B La (fun x => v1 x.1 + I) (fun p => g p.1 * f p) f + -Real.pi * ∫ (x : S × S × S), ((fun x => spike a ‖x‖) ∘ Prod.fst) x * f x ^ 2)
  simp only [Function.comp] at X
  --> X : HI (fun x => … + -Real.pi * (spike a ‖x.1‖ * f x ^ 2)) (… + -Real.pi * ∫ (x : S × S × S), spike a ‖x.1‖ * f x ^ 2)
  have h3 := le_of_le_of_eq (integral_nonneg fun z => by
    --> z : S × S
    --> ⊢ 0 z ≤ ∫ (a_1 : S), K * f (a_1, z) ^ 2 + bf La (fun x => v1 x.1 + I) (fun p => g p.1 * f p) f (a_1, z) + -Real.pi * (spike a ‖(a_1, z).1‖ * f (a_1, z) ^ 2)
    have t := hf.sa z
    --> t : Te fun a => f (a, z)
    simp only [bfa,Pi.zero_apply]
    --> ⊢ 0 ≤ ∫ (a_1 : S), K * f (a_1, z) ^ 2 + bf ee (fun a => v1 a + I) (fun a => g a * f (a, z)) (fun a => f (a, z)) a_1 + -Real.pi * (spike a ‖a_1‖ * f (a_1, z) ^ 2)
    rw [((((hi t.sq.i).mul K).add (hB ee (li_add liv (li_c I)) (t.mul o.1) t)).add ((hi (t.sq.iv (spc ha).locallyIntegrable)).mul (-Real.pi))).e]
    --> ⊢ 0 ≤ ((K * ∫ (x : S), f (x, z) ^ 2) + B ee (fun x => v1 x + I) (fun x => g x * f (x, z)) fun a => f (a, z)) + -Real.pi * ∫ (x : S), spike a ‖x‖ * f (x, z) ^ 2
    linarith [o.2.2 _ t]) X.fa.symm
  --> h3 : 0 ≤ (K * ∫ (x : S × S × S), f x ^ 2) + B La (fun x => v1 x.1 + I) (fun p => g p.1 * f p) f + -Real.pi * ∫ (x : S × S × S), spike a ‖x.1‖ * f x ^ 2
  linarith
def Bd (G : T → ℝ) := Sm G ∧ (∃ M, ∀ x, |G x|≤ M) ∧ ∀ v, ∃ M, ∀ x, |d v G x|≤ M
lemma bdg {g : S → ℝ} (h : Te g) (p : T → S) (s : Sm p) (l : ∀ x (t:ℝ) v, p (x+t•v)=p x+t•p v) : Bd fun x => g (p x) :=
  ⟨h.s.comp s,(h.s.continuous.bounded_above_of_compact_support h.c).imp fun _ m _ => m _,fun v =>
    ((d_cont h.s (p v)).bounded_above_of_compact_support (d_cs h _)).imp fun _ m x => by simpa [d,l] using m (p x)⟩
lemma Bd.add {G H} (a : Bd G) (b : Bd H) : Bd fun x => G x+H x := by
  have k {f g : T → ℝ} : (∃ M, ∀ x, |f x|≤ M) → (∃ M, ∀ x, |g x|≤ M) → ∃ M, ∀ x, |f x+g x|≤ M :=
    fun ⟨M,m⟩ ⟨N,n⟩ => ⟨M+N,fun x => (abs_add_le _ _).trans (add_le_add (m x) (n x))⟩
  refine ⟨a.1.add b.1,k a.2.1 b.2.1,fun v => ?_⟩
  --> v : T  ⊢ ∃ M, ∀ (x : T), |d v (fun x => G x + H x) x| ≤ M
  have (x : T) : d v (fun x => G x+H x) x=d v G x+d v H x := ((d_has a.1 v x).add (d_has b.1 v x)).deriv
  simpa only [this] using k (a.2.2 v) (b.2.2 v)
lemma fbn (E t : ℝ) : ∃ C≥0, ∀ f, Te f → t*B L3 (V3 E) f f≤(1+t)*B L3 (fun _ => 0) f f+C*∫ x, f x^2 := by
  obtain ⟨C,c⟩ := (fb3 E).2 t
  --> C : ℝ;  c : ∀ (f : T → ℝ), Te f → 0 ≤ B L3 (fun x => C - t * V3 E x) f f
  refine ⟨|C|,abs_nonneg _,fun f hf => ?_⟩
  --> f : T → ℝ;  hf : Te f
  --> ⊢ t * B L3 (V3 E) f f ≤ (1 + t) * B L3 (fun x => 0) f f + |C| * ∫ (x : T), f x ^ 2
  have := (((fb3 E).h C t hf).add ((hB L3 (fb3 E).1 hf hf).mul t)).le (((hB L3 (li_c 0) hf hf).mul (1+t)).add ((hi hf.sq.i).mul |C|)) fun x => by
    --> x : T
    --> ⊢ bf L3 (fun x => C - t * V3 E x) f f x + t * bf L3 (V3 E) f f x ≤ (1 + t) * bf L3 (fun x => 0) f f x + |C| * f x ^ 2
    simp only [bf]; /-> ⊢ (∑ i, d (L3 i) f x * d (L3 i) f x) / 2 + (C - t * V3 E x) * (f x * f x) + t * ((∑ i, d (L3 i) f x * d (L3 i) f x) / 2 + V3 E x * (f x * f x)) ≤ (1 + t) * ((∑ i, d (L3 i) f x * d (L3 i) f x) / 2 + 0 * (f x * f x)) + |C| * f x ^ 2 -/ linarith [mul_le_mul_of_nonneg_right (le_abs_self C) (sq_nonneg (f x))]
  --> this : B L3 (fun x => C - t * V3 E x) f f + t * B L3 (V3 E) f f ≤ (1 + t) * B L3 (fun x => 0) f f + |C| * ∫ (x : T), f x ^ 2
  linarith [c f hf]
lemma EL {E G} (P : Po E) (b : Bd G) (sy : ∀ x, G (s12 x)=G x) : ∃ e>0, ∀ f, Te f → An f → ∫ x, f x^2=1 → B L3 (V3 E) f f≤ e → B L3 (V3 E) (fun x => G x*f x) f≤0.01 := by
  obtain ⟨s,⟨M,m⟩,n⟩ := b
  --> s : ContDiff ℝ (↑⊤) G;  n : ∀ (v : T), ∃ M, ∀ (x : T), |d v G x| ≤ M;  M : ℝ
  --> m : ∀ (x : T), |G x| ≤ M
  choose N n using n
  --> N : T → ℝ;  n : ∀ (v x : T), |d v G x| ≤ N v
  obtain ⟨C,C0,c⟩ := fbn E 1
  --> C : ℝ;  C0 : C ≥ 0
  --> c : ∀ (f : T → ℝ), Te f → 1 * B L3 (V3 E) f f ≤ (1 + 1) * B L3 (fun x => 0) f f + C * ∫ (x : T), f x ^ 2
  obtain ⟨D,D0,c'⟩ := fbn E (-2)
  --> D : ℝ;  D0 : D ≥ 0
  --> c' : ∀ (f : T → ℝ), Te f → -2 * B L3 (V3 E) f f ≤ (1 + -2) * B L3 (fun x => 0) f f + D * ∫ (x : T), f x ^ 2
  obtain ⟨Q,Q0,q⟩ : ∃ Q>0, ∀ f, Te f → ∫ x, f x^2=1 → B L3 (V3 E) f f≤1 → B L3 (V3 E) (fun x => G x*f x) (fun x => G x*f x)≤ Q := by
    refine ⟨4*M^2*(D+2)+2*(∑ i, N (L3 i)^2)+C*M^2+1,by positivity,fun f hf o e => ?_⟩
    --> f : T → ℝ;  hf : Te f;  o : ∫ (x : T), f x ^ 2 = 1;  e : B L3 (V3 E) f f ≤ 1
    --> ⊢ … ≤ 4 * M ^ 2 * (D + 2) + 2 * ∑ i, N (L3 i) ^ 2 + C * M ^ 2 + 1
    have gf := hf.mul s
    --> gf : Te fun x => G x * f x
    have sq {a b : ℝ} (h : |a|≤ b) (c : ℝ) : (a*c)^2≤ b^2*c^2 := by rw [mul_pow,← sq_abs a]; /-> ⊢ |a| ^ 2 * c ^ 2 ≤ b ^ 2 * c ^ 2 -/ gcongr
    have h1 := (hi gf.sq.i).le ((hi hf.sq.i).mul (M^2)) fun x => sq (m x) _
    --> h1 : ∫ (x : T), (G x * f x) ^ 2 ≤ M ^ 2 * ∫ (x : T), f x ^ 2
    have h2 := (hB L3 (li_c 0) gf gf).le (((hB L3 (li_c 0) hf hf).mul (2*M^2)).add ((hi hf.sq.i).mul (∑ i, N (L3 i)^2))) fun x => by
      --> x : T
      --> ⊢ bf L3 (fun x => 0) (fun x => G x * f x) (fun x => G x * f x) x ≤ 2 * M ^ 2 * bf L3 (fun x => 0) f f x + (∑ i, N (L3 i) ^ 2) * f x ^ 2
      simp only [bf,zero_mul,add_zero,Finset.sum_div,Finset.mul_sum,Finset.sum_mul,← Finset.sum_add_distrib,d_mul s hf.s]
      --> ⊢ ∑ i, (d (L3 i) G x * f x + G x * d (L3 i) f x) * (d (L3 i) G x * f x + G x * d (L3 i) f x) / 2 ≤ ∑ x_1, (2 * M ^ 2 * (d (L3 x_1) f x * d (L3 x_1) f x / 2) + N (L3 x_1) ^ 2 * f x ^ 2)
      refine Finset.sum_le_sum fun i _ => ?_
      --> i : Fin 3 ⊕ Fin 3 ⊕ Fin 3;  x✝ : i ∈ Finset.univ
      --> ⊢ … ≤ 2 * M ^ 2 * (d (L3 i) f x * d (L3 i) f x / 2) + N (L3 i) ^ 2 * f x ^ 2
      linarith [sq (m x) (d (L3 i) f x),sq (n (L3 i) x) (f x),sq_nonneg (d (L3 i) G x*f x-G x*d (L3 i) f x)]
    --> h2 : (B L3 (fun x => 0) (fun x => G x * f x) fun x => G x * f x) ≤ 2 * M ^ 2 * B L3 (fun x => 0) f f + (∑ i, N (L3 i) ^ 2) * ∫ (x : T), f x ^ 2
    have h3 := c' f hf
    --> h3 : -2 * B L3 (V3 E) f f ≤ (1 + -2) * B L3 (fun x => 0) f f + D * ∫ (x : T), f x ^ 2
    rw [o] at h1 h2 h3
    --> h1 : ∫ (x : T), (G x * f x) ^ 2 ≤ M ^ 2 * 1
    --> h2 : … ≤ 2 * M ^ 2 * B L3 (fun x => 0) f f + (∑ i, N (L3 i) ^ 2) * 1
    --> h3 : -2 * B L3 (V3 E) f f ≤ (1 + -2) * B L3 (fun x => 0) f f + D * 1
    have h4 : B L3 (fun _ => 0) f f≤ D+2 := by linarith
    --> h4 : B L3 (fun x => 0) f f ≤ D + 2
    linarith [c _ gf,mul_le_mul_of_nonneg_left h1 C0,mul_le_mul_of_nonneg_left h4 (sq_nonneg M)]
  obtain ⟨t,t0,ht⟩ : ∃ t>0, t*Q=0.01 := ⟨0.01/Q,by positivity,by field_simp⟩
  refine ⟨min 1 (t/100),by positivity,fun f hf an o e => ?_⟩
  --> f : T → ℝ;  hf : Te f;  an : An f;  o : ∫ (x : T), f x ^ 2 = 1;  e : B L3 (V3 E) f f ≤ min 1 (t / 100)
  rw [le_min_iff] at e
  --> e : B L3 (V3 E) f f ≤ 1 ∧ B L3 (V3 E) f f ≤ t / 100
  have tf := (hf.mul s).mul (contDiff_const (c:=t))
  --> tf : Te fun x => t * (G x * f x)
  have h := P _ (hf.sub tf) fun x => by simp only [sy,an x]; /-> x : T  ⊢ -f x - t * (G x * -f x) = -(f x - t * (G x * f x)) -/ ring
  --> h : 0 ≤ B L3 (V3 E) (fun x => f x - t * (G x * f x)) fun x => f x - t * (G x * f x)
  rw [B_sub L3 (fb3 E).1 hf tf] at h
  --> h : 0 ≤ (B L3 (V3 E) f f + B L3 (V3 E) (fun x => t * (G x * f x)) fun x => t * (G x * f x)) + -2 * B L3 (V3 E) (fun x => t * (G x * f x)) f
  have h1 := mul_le_mul_of_nonneg_left (q f hf o e.1) (sq_nonneg t)
  --> h1 : (t ^ 2 * B L3 (V3 E) (fun x => G x * f x) fun x => G x * f x) ≤ t ^ 2 * Q
  simp only [B,bf_cm,bf_cm',integral_const_mul] at h h1 e ⊢
  --> e : ∫ (x : T), bf L3 (V3 E) f f x ≤ 1 ∧ ∫ (x : T), bf L3 (V3 E) f f x ≤ t / 100
  --> h1 : t ^ 2 * ∫ (x : T), bf L3 (V3 E) (fun x => G x * f x) (fun x => G x * f x) x ≤ t ^ 2 * Q
  --> h : 0 ≤ (∫ (x : T), bf L3 (V3 E) f f x) + t * (t * ∫ (a : T), bf L3 (V3 E) (fun x => G x * f x) (fun x => G x * f x) a) + -2 * (t * ∫ (a : T), bf L3 (V3 E) (fun x => G x * f x) f a)
  --> ⊢ ∫ (x : T), bf L3 (V3 E) (fun x => G x * f x) f x ≤ 1e-2
  refine le_of_mul_le_mul_left ?_ t0
  --> ⊢ t * ∫ (x : T), bf L3 (V3 E) (fun x => G x * f x) f x ≤ t * 1e-2
  linear_combination (h+h1+e.2+t*ht)/2
lemma bounds {E K1 K2 a g h} (P : Po E) (ha : 0< a) (tg : Te g) (tk : Te h) (og : One1 (-1/100) K1 a g) (oh : One1 (7199/100) K2 a h) (U D : ℝ) (hU : K1+0.01≤ Real.pi*U) (hD : K2+0.01≤ Real.pi*D) :
    ∃ e>0, ∀ f, Te f → An f → ∫ x, f x^2=1 → B L3 (V3 E) f f≤ e → (∫ p : T, (spike a ‖p.1‖+spike a ‖p.2.1‖-spike a ‖p.2.2‖)*f p^2) ∈ Icc (-D) (2*U) := by
  have b1 := bdg tg (fun p => p.1) (by fun_prop) fun _ _ _ => rfl
  --> b1 : Bd fun x => g x.1
  have b2 := bdg tg (fun p => p.2.1) (by fun_prop) fun _ _ _ => rfl
  --> b2 : Bd fun x => g x.2.1
  obtain ⟨e1,p1,l1⟩ := EL P (b1.add b2) fun x => add_comm _ _
  --> e1 : ℝ;  p1 : e1 > 0
  --> l1 : ∀ (f : T → ℝ), Te f → An f → ∫ (x : T), f x ^ 2 = 1 → B L3 (V3 E) f f ≤ e1 → B L3 (V3 E) (fun x => (g x.1 + g x.2.1) * f x) f ≤ 1e-2
  obtain ⟨e2,p2,l2⟩ := EL P (bdg tk (fun p => p.2.2) (by fun_prop) fun _ _ _ => rfl) fun x => rfl
  --> e2 : ℝ;  p2 : e2 > 0
  --> l2 : ∀ (f : T → ℝ), Te f → An f → ∫ (x : T), f x ^ 2 = 1 → B L3 (V3 E) f f ≤ e2 → B L3 (V3 E) (fun x => h x.2.2 * f x) f ≤ 1e-2
  refine ⟨min e1 e2,lt_min p1 p2,fun f hf an o e => ?_⟩
  --> f : T → ℝ;  hf : Te f;  an : An f;  o : ∫ (x : T), f x ^ 2 = 1;  e : B L3 (V3 E) f f ≤ min e1 e2
  rw [le_min_iff] at e
  --> e : B L3 (V3 E) f f ≤ e1 ∧ B L3 (V3 E) f f ≤ e2
  have m1 := l1 f hf an o e.1
  --> m1 : B L3 (V3 E) (fun x => (g x.1 + g x.2.1) * f x) f ≤ 1e-2
  have m2 := l2 f hf an o e.2
  --> m2 : B L3 (V3 E) (fun x => h x.2.2 * f x) f ≤ 1e-2
  have k1 := key ha og hf fun a => ionU P (hf.sz a)
  --> k1 : Real.pi * ∫ (p : T), spike a ‖p.1‖ * f p ^ 2 ≤ (K1 * ∫ (p : S × S × S), f p ^ 2) + B L3 (V3 E) (fun p => g p.1 * f p) f
  have k2 := key ha og (y12.t hf) fun a => ionU P ((y12.t hf).sz a)
  --> k2 : Real.pi * ∫ (p : T), spike a ‖p.1‖ * f (s12 p) ^ 2 ≤ (K1 * ∫ (p : S × S × S), f (s12 p) ^ 2) + B L3 (V3 E) (fun p => g p.1 * f (s12 p)) fun x => f (s12 x)
  have k3 := key ha oh (y13.t hf) fun a => ionD P ((y13.t hf).sz a) fun b c => an (b,c,a)
  --> k3 : Real.pi * ∫ (p : T), spike a ‖p.1‖ * f (s13 p) ^ 2 ≤ (K2 * ∫ (p : S × S × S), f (s13 p) ^ 2) + B L3 (V3 E) (fun p => h p.1 * f (s13 p)) fun x => f (s13 x)
  rw [← y12.i,← y12.b,y12.i (fun x => f x^2)] at k2
  --> k2 : Real.pi * ∫ (x : T), spike a ‖(s12 x).1‖ * f (s12 (s12 x)) ^ 2 ≤ (K1 * ∫ (x : T), f x ^ 2) + B L3 (fun x => V3 E (s12 x)) (fun x => g (s12 x).1 * f (s12 (s12 x))) fun x => f (s12 (s12 x))
  rw [← y13.i,← y13.b,y13.i (fun x => f x^2)] at k3
  --> k3 : Real.pi * ∫ (x : T), spike a ‖(s13 x).1‖ * f (s13 (s13 x)) ^ 2 ≤ (K2 * ∫ (x : T), f x ^ 2) + B L3 (fun x => V3 E (s13 x)) (fun x => h (s13 x).1 * f (s13 (s13 x))) fun x => f (s13 (s13 x))
  simp only [y12.inv,y13.inv,y12.v,y13.v,o] at k1 k2 k3
  --> k1 : Real.pi * ∫ (p : T), spike a ‖p.1‖ * f p ^ 2 ≤ K1 * 1 + B L3 (V3 E) (fun p => g p.1 * f p) f
  --> k2 : Real.pi * ∫ (x : T), spike a ‖(s12 x).1‖ * f x ^ 2 ≤ K1 * 1 + B L3 (fun x => V3 E x) (fun x => g (s12 x).1 * f x) fun x => f x
  --> k3 : Real.pi * ∫ (x : T), spike a ‖(s13 x).1‖ * f x ^ 2 ≤ K2 * 1 + B L3 (fun x => V3 E x) (fun x => h (s13 x).1 * f x) fun x => f x
  simp only [s13,s12,s23] at k2 k3
  --> k2 : Real.pi * ∫ (x : T), spike a ‖x.2.1‖ * f x ^ 2 ≤ K1 * 1 + B L3 (fun x => V3 E x) (fun x => g x.2.1 * f x) fun x => f x
  --> k3 : Real.pi * ∫ (x : T), spike a ‖x.2.2‖ * f x ^ 2 ≤ K2 * 1 + B L3 (fun x => V3 E x) (fun x => h x.2.2 * f x) fun x => f x
  have ad := (hB L3 (fb3 E).1 (hf.mul (b1.add b2).1) hf).eq ((hB L3 (fb3 E).1 (hf.mul b1.1) hf).add (hB L3 (fb3 E).1 (hf.mul b2.1) hf)) fun x => by
    --> x : T
    --> ⊢ bf L3 (V3 E) (fun x => (g x.1 + g x.2.1) * f x) f x = bf L3 (V3 E) (fun x => g x.1 * f x) f x + bf L3 (V3 E) (fun x => g x.2.1 * f x) f x
    have (v : T) : d v (fun x : T => g x.1*f x+g x.2.1*f x) x=d v (fun x : T => g x.1*f x) x+d v (fun x : T => g x.2.1*f x) x := ((d_has (hf.mul b1.1).s v x).add (d_has (hf.mul b2.1).s v x)).deriv
    simp only [bf,add_mul,this,Finset.sum_add_distrib]; /-> ⊢ (∑ x_1, d (L3 x_1) (fun x => g x.1 * f x) x * d (L3 x_1) f x + ∑ x_1, d (L3 x_1) (fun x => g x.2.1 * f x) x * d (L3 x_1) f x) / 2 + V3 E x * (g x.1 * f x * f x + g x.2.1 * f x * f x) = (∑ x_1, d (L3 x_1) (fun x => g x.1 * f x) x * d (L3 x_1) f x) / 2 + V3 E x * (g x.1 * f x * f x) + ((∑ x_1, d (L3 x_1) (fun x => g x.2.1 * f x) x * d (L3 x_1) f x) / 2 + V3 E x * (g x.2.1 * f x * f x)) -/ ring
  --> ad : B L3 (V3 E) (fun x => (g x.1 + g x.2.1) * f x) f = B L3 (V3 E) (fun x => g x.1 * f x) f + B L3 (V3 E) (fun x => g x.2.1 * f x) f
  have i (p : T → S) (c : Continuous p) : Integrable fun x => spike a ‖p x‖*f x^2 := hf.sq.iv ((spc ha).comp c).locallyIntegrable
  have n (p : T → S) : 0≤ Real.pi*∫ x, spike a ‖p x‖*f x^2 := by unfold spike; /-> ⊢ 0 ≤ Real.pi * ∫ (x : T), 3 * a ^ 2 / (4 * Real.pi * √(‖p x‖ ^ 2 + a ^ 2) ^ 5) * f x ^ 2 -/ positivity
  have j := (hi (i (·.1) (by fun_prop))).add (hi (i (·.2.1) (by fun_prop)))
  --> j : HI (fun x => spike a ‖x.1‖ * f x ^ 2 + spike a ‖x.2.1‖ * f x ^ 2) ((∫ (x : T), spike a ‖x.1‖ * f x ^ 2) + ∫ (x : T), spike a ‖x.2.1‖ * f x ^ 2)
  simp only [sub_mul,add_mul]
  --> ⊢ ∫ (p : T), spike a ‖p.1‖ * f p ^ 2 + spike a ‖p.2.1‖ * f p ^ 2 - spike a ‖p.2.2‖ * f p ^ 2 ∈ Icc (-D) (2 * U)
  rw [integral_sub j.i (i (·.2.2) (by fun_prop)),j.e]
  --> ⊢ ((∫ (x : T), spike a ‖x.1‖ * f x ^ 2) + ∫ (x : T), spike a ‖x.2.1‖ * f x ^ 2) - ∫ (a_1 : T), spike a ‖a_1.2.2‖ * f a_1 ^ 2 ∈ Icc (-D) (2 * U)
  constructor <;> refine le_of_mul_le_mul_left ?_ Real.pi_pos <;> linarith [n (·.1),n (·.2.1),n (·.2.2)]
def mm : (Fin 3 → S) ≃ₜ T where
  toFun x := (x 0-cA,x 1-cA,x 2-cA)
  invFun p := ![p.1+cA,p.2.1+cA,p.2.2+cA]
  left_inv x := by funext i; /-> i : Fin (Nat.succ 2)  ⊢ (fun p => ![p.1 + cA, p.2.1 + cA, p.2.2 + cA]) ((fun x => (x 0 - cA, x 1 - cA, x 2 - cA)) x) i = x i -/ fin_cases i <;> simp
  right_inv p := by simp
  continuous_toFun := by fun_prop
  continuous_invFun := by fun_prop
lemma mma (x) : mm x=(x 0-cA,x 1-cA,x 2-cA) := rfl
lemma mms (p) : mm.symm p=![p.1+cA,p.2.1+cA,p.2.2+cA] := rfl
lemma mmi (f : T → ℝ) : ∫ x, f (mm x)=∫ x, f x := by
  have t := measurePreserving_sub_right (volume : Measure S) cA
  --> t : MeasurePreserving (fun x => x - cA) volume volume
  have m : MeasurePreserving mm := (t.prod ((t.prod t).comp (volume_preserving_finTwoArrow S))).comp (volume_preserving_piFinSuccAbove (fun _ : Fin 3 => S) 0)
  exact m.integral_comp mm.measurableEmbedding f
abbrev Mo := molecule 3 2 nuclei
lemma st1 {f} (hf : Te f) (an : An f) (o : ∫ x, f x^2=1) : Mo.IsState fun x => f (mm x) := by
  refine ⟨hf.s.comp (f:=fun x => mm x) (by simp only [mma]; fun_prop),hf.c.comp_homeomorph mm,?_,(mmi _).trans o⟩
  --> ⊢ Mo.Allowed fun x => f (mm x)
  intro i j n u x
  --> i j : Fin 3;  n : i ≠ j;  u : ↑i < 2 ↔ ↑j < 2;  x : Fin 3 → Space
  --> ⊢ (fun x => f (mm x)) (x ∘ ⇑(Equiv.swap i j)) = -(fun x => f (mm x)) x
  fin_cases i <;> fin_cases j <;> simp at n u <;> exact an (mm x)
lemma st2 {ψ} (h : Mo.IsState ψ) : ∃ f, Te f ∧ An f ∧ ∫ x, f x^2=1 ∧ ψ=fun x => f (mm x) := by
  refine ⟨fun p => ψ (mm.symm p),⟨h.1.comp (contDiff_pi.2 fun i => ?_),h.2.1.comp_homeomorph mm.symm⟩,fun p => ?_,by rw [← mmi]; simpa using h.2.2.2,by simp⟩
  --> i : Fin 3  ⊢ ContDiff ℝ ↑⊤ fun x => mm.symm x i
  · fin_cases i <;> simp [mms] <;> fun_prop
  --> p : T  ⊢ (fun p => ψ (mm.symm p)) (s12 p) = -(fun p => ψ (mm.symm p)) p
  · refine Eq.trans (congrArg ψ ?_) (h.2.2.1 0 1 (by decide) (by decide) (mm.symm p))
    --> ⊢ mm.symm (s12 p) = mm.symm p ∘ ⇑(Equiv.swap 0 1)
    funext i; /-> i : Fin 3  ⊢ mm.symm (s12 p) i = (mm.symm p ∘ ⇑(Equiv.swap 0 1)) i -/ fin_cases i <;> rfl
lemma en {f} (hf : Te f) (an : An f) (o : ∫ x, f x^2=1) (E : ℝ) : Mo.energy (fun x => f (mm x))=B L3 (V3 (nuclearRepulsion nuclei-E)) f f+E := by
  have h := ((hB L3 (fb3 (nuclearRepulsion nuclei-E)).1 hf hf).add ((hi hf.sq.i).mul E)).e
  --> h : ∫ (x : T), bf L3 (V3 (nuclearRepulsion nuclei - E)) f f x + E * f x ^ 2 = B L3 (V3 (nuclearRepulsion nuclei - E)) f f + E * ∫ (x : T), f x ^ 2
  rw [o,mul_one,← mmi] at h
  --> h : ∫ (x : Fin 3 → S), bf L3 (V3 (nuclearRepulsion nuclei - E)) f f (mm x) + E * f (mm x) ^ 2 = … + E
  rw [← h,Particles.energy]; congr 1; funext x
  --> x : Fin 3 → Space
  --> ⊢ kinetic Mo.mass (fun x => f (mm x)) x + Mo.potential x * f (mm x) ^ 2 = bf L3 (V3 (nuclearRepulsion nuclei - E)) f f (mm x) + E * f (mm x) ^ 2
  have k : kinetic Mo.mass (fun x => f (mm x)) x=(∑ i, d (L3 i) f (mm x)*d (L3 i) f (mm x))/2 := by
    simp only [kinetic,← d_eq (st1 hf an o).1]
    --> ⊢ ∑ x_1, ∑ x_2, d (Pi.single x_1 (EuclideanSpace.single x_2 1)) (fun x => f (mm x)) x ^ 2 / (2 * Mo.mass x_1) = …
    simp [molecule,Fin.sum_univ_three,L3,La,Lz,L2,d,mma,ee,add_sub_right_comm]; ring
  have v : Mo.potential x=V3 (nuclearRepulsion nuclei-E) (mm x)+E := by
    simp only [molecule]
    --> ⊢ coulomb nuclei x + nuclearRepulsion nuclei = V3 (nuclearRepulsion nuclei - E) (mm x) + E
    generalize nuclearRepulsion nuclei=r
    --> r : ℝ  ⊢ coulomb nuclei x + r = V3 (r - E) (mm x) + E
    simp only [coulomb,Fin.sum_univ_three,V3,V2,v1,mma,cB,sub_sub_sub_cancel_right,show Finset.Iio (0:Fin 3)=∅ by decide,show Finset.Iio (1:Fin 3)={0} by decide,show Finset.Iio (2:Fin 3)={0,1} by decide]
    simp [nuclei,cA,norm_sub_rev (x 1) (x 0),norm_sub_rev (x 2) (x 0),norm_sub_rev (x 2) (x 1)]; ring
  rw [k,v,bf]; /-> ⊢ (∑ i, d (L3 i) f (mm x) * d (L3 i) f (mm x)) / 2 + (V3 (nuclearRepulsion nuclei - E) (mm x) + E) * f (mm x) ^ 2 = (∑ i, d (L3 i) f (mm x) * d (L3 i) f (mm x)) / 2 + V3 (nuclearRepulsion nuclei - E) (mm x) * (f (mm x) * f (mm x)) + E * f (mm x) ^ 2 -/ ring
lemma nrm {f : T → ℝ} (hf : Te f) {x} (hx : f x≠0) : ∃ c : ℝ, 0< c ∧ ∫ x, (c*f x)^2=1 := by
  have p : 0<∫ x, f x^2 := hf.sq.s.continuous.integral_pos_of_hasCompactSupport_nonneg_nonzero hf.sq.c (fun _ => sq_nonneg _) (pow_ne_zero 2 hx)
  refine ⟨(√(∫ x, f x^2))⁻¹,by positivity,?_⟩
  --> ⊢ ∫ (x : T), ((√(∫ (x : T), f x ^ 2))⁻¹ * f x) ^ 2 = 1
  simp only [mul_pow,integral_const_mul,inv_pow,Real.sq_sqrt p.le,inv_mul_cancel₀ p.ne']
lemma exs : ∃ ψ, Mo.IsState ψ := …  -- left out, as it's proved elsewhere
lemma pos : Po (nuclearRepulsion nuclei-Mo.groundEnergy) := by
  have bd : BddBelow (Mo.energy '' {ψ | Mo.IsState ψ}) := by
    obtain ⟨C,_,c⟩ := fbn (nuclearRepulsion nuclei-0) (-1)
    --> C : ℝ;  left✝ : C ≥ 0
    --> c : ∀ (f : T → ℝ), Te f → -1 * B L3 (V3 (nuclearRepulsion nuclei - 0)) f f ≤ (1 + -1) * B L3 (fun x => 0) f f + C * ∫ (x : T), f x ^ 2
    refine ⟨-C,?_⟩
    --> ⊢ -C ∈ lowerBounds (Mo.energy '' {ψ | Mo.IsState ψ})
    rintro _ ⟨ψ,h,rfl⟩
    --> ψ : (Fin 3 → Space) → ℝ;  h : ψ ∈ {ψ | Mo.IsState ψ}  ⊢ -C ≤ Mo.energy ψ
    obtain ⟨f,hf,an,o,rfl⟩ := st2 h
    --> f : T → ℝ;  hf : Te f;  an : An f;  o : ∫ (x : T), f x ^ 2 = 1
    --> h : (fun x => f (mm x)) ∈ {ψ | Mo.IsState ψ}  ⊢ -C ≤ Mo.energy fun x => f (mm x)
    have := c f hf
    --> this : -1 * B L3 (V3 (nuclearRepulsion nuclei - 0)) f f ≤ (1 + -1) * B L3 (fun x => 0) f f + C * ∫ (x : T), f x ^ 2
    rw [o] at this; rw [en hf an o 0]; /-> this : -1 * B L3 (V3 (nuclearRepulsion nuclei - 0)) f f ≤ (1 + -1) * B L3 (fun x => 0) f f + C * 1  ⊢ -C ≤ B L3 (V3 (nuclearRepulsion nuclei - 0)) f f + 0 -/ linarith
  intro f hf an
  --> f : T → ℝ;  hf : Te f;  an : An f  ⊢ 0 ≤ B L3 (V3 (nuclearRepulsion nuclei - Mo.groundEnergy)) f f
  by_cases! z : ∀ x, f x=0
  --> z : ∀ (x : T), f x = 0
  · simp [B,bf,d,z]
  --> z : ∃ x, f x ≠ 0
  obtain ⟨x,hx⟩ := z
  --> x : T;  hx : f x ≠ 0
  obtain ⟨c,p,o⟩ := nrm hf hx
  --> c : ℝ;  p : 0 < c;  o : ∫ (x : T), (c * f x) ^ 2 = 1
  have t := hf.mul (contDiff_const (c:=c))
  --> t : Te fun x => c * f x
  have a : An fun x => c*f x := fun x => by simp [an x]
  have h : Mo.groundEnergy≤_ := csInf_le bd ⟨_,st1 t a o,rfl⟩
  --> h : Mo.groundEnergy ≤ Mo.energy fun x => c * f (mm x)
  rw [en t a o Mo.groundEnergy] at h
  --> h : Mo.groundEnergy ≤ (B L3 (V3 (nuclearRepulsion nuclei - Mo.groundEnergy)) (fun x => c * f x) fun x => c * f x) + Mo.groundEnergy
  simpa [B,bf_cm,bf_cm',integral_const_mul,p] using h
lemma gv {A} {l u e : ℝ} (p : 0< e) (H : ∀ ψ, Mo.IsState ψ → Mo.energy ψ≤ Mo.groundEnergy+e → A ψ ∈ Icc l u) : Mo.groundValue A ∈ Icc l u := by
  let s := {a | ∃ ε>0, ∀ ψ, Mo.IsState ψ → Mo.energy ψ≤ Mo.groundEnergy+ε → a≤ A ψ}
  have m : l ∈ s := ⟨e,p,fun ψ a b => (H ψ a b).1⟩
  have b : ∀ a ∈ s, a≤ u := by
    rintro a ⟨t,q,h⟩
    --> a t : ℝ;  q : t > 0
    --> h : ∀ (ψ : (Fin 3 → Space) → ℝ), Mo.IsState ψ → Mo.energy ψ ≤ Mo.groundEnergy + t → a ≤ A ψ
    obtain ⟨_,⟨ψ,i,rfl⟩,j⟩ := Real.lt_sInf_add_pos (Set.Nonempty.image Mo.energy (s:={ψ | Mo.IsState ψ}) exs) (lt_min p q)
    --> ψ : (Fin 3 → Space) → ℝ;  i : ψ ∈ {ψ | Mo.IsState ψ}
    --> j : Mo.energy ψ < sInf (Mo.energy '' {ψ | Mo.IsState ψ}) + min e t
    change _< Mo.groundEnergy+_ at j
    --> j : Mo.energy ψ < Mo.groundEnergy + min e t
    exact (h ψ i (by linarith [min_le_right e t])).trans (H ψ i (by linarith [min_le_left e t])).2
  exact ⟨le_csSup ⟨u,b⟩ m,csSup_le ⟨l,m⟩ b⟩
lemma final {K1 K2} (c1 : OneP (-1/100) K1) (c2 : OneP (7199/100) K2) (U D : ℝ) (hU : K1+0.01≤ Real.pi*U) (hD : K2+0.01≤ Real.pi*D) : quantity ∈ Icc (-D) (2*U) := by
  have k (F : ℝ → ℝ) (h : ∀ᶠ a in 𝓝[>] 0, F a ∈ Icc (-D) (2*U)) : liminf F (𝓝[>] 0) ∈ Icc (-D) (2*U) :=
    ⟨le_liminf_of_le (isCoboundedUnder_ge_of_eventually_le _ (h.mono fun _ h => h.2)) (h.mono fun _ h => h.1),liminf_le_of_frequently_le (h.mono fun _ h => h.2).frequently (isBoundedUnder_of_eventually_ge (h.mono fun _ h => h.1))⟩
  apply k
  --> ⊢ ∀ᶠ (a : ℝ) in 𝓝[>] 0, (molecule 3 2 nuclei).groundValue (mean ((fun a => spinSum 2 fun y => spike a ‖y - !₂[0, 0, -87e-3]‖) a)) ∈ Icc (-D) (2 * U)
  filter_upwards [c1,c2,self_mem_nhdsWithin] with a ⟨g,tg,og⟩ ⟨h,tk,oh⟩ ha
  --> a : ℝ;  g : S → ℝ;  tg : Te g;  og : One1 (-1 / 100) K1 a g;  h : S → ℝ;  tk : Te h
  --> oh : One1 (7199 / 100) K2 a h;  ha : a ∈ Ioi 0
  --> ⊢ (molecule 3 2 nuclei).groundValue (mean (spinSum 2 …)) ∈ Icc (-D) (2 * U)
  obtain ⟨e,p,H⟩ := bounds pos ha tg tk og oh U D hU hD
  --> e : ℝ;  p : e > 0
  --> H : ∀ (f : T → ℝ), Te f → An f → ∫ (x : T), f x ^ 2 = 1 → B L3 (V3 (nuclearRepulsion nuclei - Mo.groundEnergy)) f f ≤ e → ∫ (p : T), (spike a ‖p.1‖ + spike a ‖p.2.1‖ - spike a ‖p.2.2‖) * f p ^ 2 ∈ Icc (-D) (2 * U)
  refine gv p fun ψ s l => ?_
  --> ψ : (Fin 3 → Space) → ℝ;  s : Mo.IsState ψ;  l : Mo.energy ψ ≤ Mo.groundEnergy + e
  --> ⊢ mean (spinSum 2 fun y => spike a ‖y - !₂[0, 0, -87e-3]‖) ψ ∈ Icc (-D) (2 * U)
  obtain ⟨f,hf,an,o,rfl⟩ := st2 s
  --> f : T → ℝ;  hf : Te f;  an : An f;  o : ∫ (x : T), f x ^ 2 = 1;  s : Mo.IsState fun x => f (mm x)
  --> l : (Mo.energy fun x => f (mm x)) ≤ Mo.groundEnergy + e
  --> ⊢ (mean (spinSum 2 fun y => spike a ‖y - !₂[0, 0, -87e-3]‖) fun x => f (mm x)) ∈ Icc (-D) (2 * U)
  rw [en hf an o Mo.groundEnergy] at l
  --> l : B L3 (V3 (nuclearRepulsion nuclei - Mo.groundEnergy)) f f + Mo.groundEnergy ≤ Mo.groundEnergy + e
  have := H f hf an o (by linarith)
  --> this : ∫ (p : T), (spike a ‖p.1‖ + spike a ‖p.2.1‖ - spike a ‖p.2.2‖) * f p ^ 2 ∈ Icc (-D) (2 * U)
  rw [← mmi] at this
  --> this : ∫ (x : Fin 3 → S), (spike a ‖(mm x).1‖ + spike a ‖(mm x).2.1‖ - spike a ‖(mm x).2.2‖) * f (mm x) ^ 2 ∈ Icc (-D) (2 * U)
  simpa [mean,spinSum,Fin.sum_univ_three,mma,cA,sub_eq_add_neg] using this
theorem certU : OneP (-1/100) (7690+1) := by
  have := cert … (the rest is mostly numbers)
theorem certD : OneP (7199/100) (4552+1) := by
  have := cert … (the rest is mostly numbers)
theorem main : Facts → Claim (-1449.3) ∧ ¬Claim (4896.41) := by
  intro _
  --> a✝ : Facts
  have h := final certU certD 2448.2 1449.3 (by linarith [Real.pi_gt_d6]) (by linarith [Real.pi_gt_d6])
  --> h : quantity ∈ Icc (-1449.3) (2 * 2448.2)
  unfold Claim
  --> ⊢ -1449.3 ≤ quantity ∧ ¬4896.41 ≤ quantity
  constructor <;> linarith [h.1,h.2]
```
